# Positron affinity of BeLi₂H₂: bounds proved in Lean

## Problem

I want rigorous lower and upper bounds on the amount, in hartree, by which adding a positron reduces the lowest energy of the cluster BeLi₂H₂. The lowest energy is the infimum of the spectrum, whether or not the particles stay together. The nuclei are fixed. The Hamiltonian is the nonrelativistic Coulomb one for point charges, with no other interaction. Energies include the repulsion of the fixed nuclei. The Lean file below gives their positions in bohr, and the masses in electron masses. Any total spin is allowed: the file shares identical particles evenly among their spin projections, which loses no energy level.

## Result

The exact value is between 0.0 and 32.8657001.

## The claim in Lean 4

```lean
import Mathlib

open MeasureTheory

abbrev Space := EuclideanSpace ℝ (Fin 3)

/-- `N` quantum particles: their masses, their potential energy, and a condition on their wave function. -/
structure Particles (N : ℕ) where
  mass : Fin N → ℝ
  potential : (Fin N → Space) → ℝ
  Allowed : ((Fin N → Space) → ℝ) → Prop

def Particles.IsState {N : ℕ} (S : Particles N) (ψ : (Fin N → Space) → ℝ) : Prop :=
  ContDiff ℝ (⊤ : ℕ∞) ψ ∧ HasCompactSupport ψ ∧ S.Allowed ψ ∧ ∫ x, ψ x ^ 2 = 1

noncomputable def kinetic {N : ℕ} (mass : Fin N → ℝ) (ψ : (Fin N → Space) → ℝ)
    (x : Fin N → Space) : ℝ :=
  ∑ i, ∑ k, fderiv ℝ ψ x (Pi.single i (EuclideanSpace.single k 1)) ^ 2 / (2 * mass i)

noncomputable def Particles.energy {N : ℕ} (S : Particles N) (ψ : (Fin N → Space) → ℝ) : ℝ :=
  ∫ x, (kinetic S.mass ψ x + S.potential x * ψ x ^ 2)

noncomputable def Particles.groundEnergy {N : ℕ} (S : Particles N) : ℝ :=
  sInf (S.energy '' {ψ | S.IsState ψ})

/-- The Pauli principle for electrons, of which the first `up` have spin up and the rest spin down. -/
def Pauli {N : ℕ} (up : ℕ) (ψ : (Fin N → Space) → ℝ) : Prop :=
  ∀ i j : Fin N, i ≠ j → (i.val < up ↔ j.val < up) → ∀ x, ψ (x ∘ Equiv.swap i j) = -ψ x

/-- The Coulomb energy of electrons at `x`, among nuclei given as (charge, position). -/
noncomputable def coulomb {N : ℕ} (nuclei : List (ℝ × Space)) (x : Fin N → Space) : ℝ :=
  ∑ i, ((∑ j ∈ Finset.Iio i, 1 / ‖x i - x j‖) - (nuclei.map fun n => n.1 / ‖x i - n.2‖).sum)

/-- The Coulomb repulsion of the nuclei, with each pair counted once. -/
noncomputable def nuclearRepulsion : List (ℝ × Space) → ℝ
  | [] => 0
  | n :: rest => (rest.map fun m => n.1 * m.1 / ‖n.2 - m.2‖).sum + nuclearRepulsion rest

/-- `N` electrons, `up` of them with spin up, among fixed nuclei. -/
noncomputable def molecule (N up : ℕ) (nuclei : List (ℝ × Space)) : Particles N where
  mass _ := 1
  potential x := coulomb nuclei x + nuclearRepulsion nuclei
  Allowed := Pauli up

/-- The same particles, with a further condition on their wave function. -/
def Particles.restrict {N : ℕ} (S : Particles N) (P : ((Fin N → Space) → ℝ) → Prop) : Particles N :=
  { S with Allowed := fun ψ => S.Allowed ψ ∧ P ψ }

/-- The same particles, with `V` added to their potential energy. -/
def Particles.perturb {N : ℕ} (S : Particles N) (V : (Fin N → Space) → ℝ) : Particles N :=
  { S with potential := fun x => S.potential x + V x }

/-- The energy levels, by the min-max principle. They are counted from 0, with multiplicity. -/
noncomputable def Particles.level {N : ℕ} (S : Particles N) (k : ℕ) : ℝ :=
  sInf {E | ∃ ψ : Fin (k + 1) → (Fin N → Space) → ℝ, ∀ c : Fin (k + 1) → ℝ, ∑ a, c a ^ 2 = 1 →
    S.IsState (∑ a, c a • ψ a) ∧ S.energy (∑ a, c a • ψ a) ≤ E}

noncomputable def mean {N : ℕ} (f ψ : (Fin N → Space) → ℝ) : ℝ :=
  ∫ x, f x * ψ x ^ 2

/-- The value of `A` in the ground state, or its least value if there are several: the lower limit of
`A ψ` as the energy of `ψ` tends to the lowest. -/
noncomputable def Particles.groundValue {N : ℕ} (S : Particles N) (A : ((Fin N → Space) → ℝ) → ℝ) : ℝ :=
  sSup {a | ∃ ε > 0, ∀ ψ, S.IsState ψ → S.energy ψ ≤ S.groundEnergy + ε → a ≤ A ψ}

/-- Moving point charges, among any fixed nuclei. Particles with the same label are identical and have
the same spin projection. They are bosons if that label is in `bosons`, and otherwise fermions. -/
noncomputable def moving (N : ℕ) (mass charge : Fin N → ℝ) (label : Fin N → ℕ) (bosons : List ℕ)
    (fixed : List (ℝ × Space)) : Particles N where
  mass := mass
  potential x := (∑ i, ((∑ j ∈ Finset.Iio i, charge i * charge j / ‖x i - x j‖) +
    (fixed.map fun n => charge i * n.1 / ‖x i - n.2‖).sum)) + nuclearRepulsion fixed
  Allowed ψ := ∀ i j, i ≠ j → label i = label j →
    ∀ x, ψ (x ∘ Equiv.swap i j) = if label i ∈ bosons then ψ x else -ψ x

noncomputable def nuclei : List (ℝ × Space) :=
  [(4, !₂[0, 0, -1.468]), (3, !₂[2.898, 0, 1.754]), (3, !₂[-2.898, 0, 1.754]),
   (1, !₂[2.465, 0, -2.326]), (1, !₂[-2.465, 0, -2.326])]

noncomputable def particles : Particles 13 :=
  moving 13
    (mass := ![1, 1, 1, 1, 1, 1, 1, 1, 1, 1, 1, 1, 1])
    (charge := ![-1, -1, -1, -1, -1, -1, -1, -1, -1, -1, -1, -1, 1])
    (label := ![0, 0, 0, 0, 0, 0, 1, 1, 1, 1, 1, 1, 2])
    (bosons := []) (fixed := nuclei)

noncomputable def quantity : ℝ :=
  (molecule 12 6 nuclei).groundEnergy - particles.groundEnergy

def Claim (bound : ℝ) : Prop :=
  bound ≤ quantity
```

No numerical facts are assumed, so `Facts` below is just `True`.

## Proof

Comments that start with `-->` or `/->` are Lean's own output: what is new in the first goal and its hypotheses before the next tactic, apart from very long entries. In them, … is a subterm that hasn't changed since that goal or hypothesis was last shown.

```lean
noncomputable section
section
variable {E:Type} [NormedAddCommGroup E] [NormedSpace ℝ E]
def Ts (f:E→ℝ) := ContDiff ℝ (⊤:ℕ∞) f ∧ HasCompactSupport f
lemma Ts.c {f:E→ℝ} (h:Ts f) : Continuous f := h.1.continuous
lemma Ts.d {f:E→ℝ} (h:Ts f) (x) : HasFDerivAt f (fderiv ℝ f x) x := (h.1.differentiable (by simp) x).hasFDerivAt
lemma Ts.dc {f:E→ℝ} (h:Ts f) (v) : Continuous fun x=>fderiv ℝ f x v := (h.1.continuous_fderiv (by simp)).clm_apply continuous_const
lemma Ts.s {f:E→ℝ} (h:Ts f) : HasCompactSupport fun x=>f x^2 := h.2.comp_left (g:=fun x:ℝ=>x^2) (by simp)
lemma Ts.mul {f:E→ℝ} (h:Ts f) (c:ℝ) : Ts fun x=>c*f x := ⟨contDiff_const.mul h.1,h.2.mul_left⟩
lemma Ts.dm {f:E→ℝ} (h:Ts f) (c:ℝ) (x v) : fderiv ℝ (fun x=>c*f x) x v=c*fderiv ℝ f x v := by
  rw [((h.d x).const_mul c).fderiv];/-> ⊢ (c • fderiv ℝ f x) v = c * (fderiv ℝ f x) v -/ rfl
lemma ln (x v:E) (t:ℝ) : HasDerivAt (fun t:ℝ=>x+t•v) v t := by
  simpa using ((hasDerivAt_id t).smul_const v).const_add x
variable [MeasureSpace E] [BorelSpace E] [FiniteDimensional ℝ E] [(volume:Measure E).IsAddHaarMeasure]
lemma Ts.i {f:E→ℝ} (h:Ts f) : Integrable fun x=>f x^2 := (h.c.pow 2).integrable_of_hasCompactSupport h.s
lemma Ts.di {f:E→ℝ} (h:Ts f) (v) : Integrable fun x=>fderiv ℝ f x v^2/2 :=
  (((h.dc v).fun_pow 2).integrable_of_hasCompactSupport ((h.2.fderiv_apply ℝ v).comp_left (g:=fun x:ℝ=>x^2) (by simp))).div_const 2
def HI (f:E→ℝ) (a:ℝ) := Integrable f ∧ ∫ x,f x=a
lemma hi {f:E→ℝ} (h:Integrable f) : HI f (∫ x,f x) := ⟨h,rfl⟩
lemma HI.add {f g:E→ℝ} {a b} (h:HI f a) (k:HI g b) : HI (fun x=>f x+g x) (a+b) := ⟨h.1.add k.1,by rw [integral_add h.1 k.1,h.2,k.2]⟩
lemma HI.mul {f:E→ℝ} {a} (h:HI f a) (c:ℝ) : HI (fun x=>c*f x) (c*a) := ⟨h.1.const_mul c,by rw [integral_const_mul,h.2]⟩
lemma HI.sum {ι} (s:Finset ι) {f:ι→E→ℝ} {a:ι→ℝ} (h:∀i∈s,HI (f i) (a i)) : HI (fun x=>∑i∈s,f i x) (∑i∈s,a i) := …  -- left out, as it's much like another proof
lemma HI.eq {f g:E→ℝ} {a} (h:HI f a) (k:∀x,f x=g x) : HI g a := funext k ▸ h
lemma HI.le {f g:E→ℝ} {a b} (h:HI f a) (k:HI g b) (l:∀ᵐ x,f x≤g x) : a≤b := h.2 ▸ k.2 ▸ integral_mono_ae h.1 k.1 l
lemma ibp {G H:E→ℝ} (v:E) (g:Integrable G) (h:Integrable H) (m:Measurable H)
 (d:∀ᵐ x:E,∀t:ℝ,HasDerivAt (fun t:ℝ=>G (x+t•v)) (H (x+t•v)) t) : HI H 0 := by
  have I:Integrable (Function.uncurry fun (t:ℝ) x=>H (x+t•v)) ((volume.restrict (Set.Ioc 0 1)).prod volume) := by
    refine (integrable_prod_iff (m.comp (by fun_prop : Measurable fun p:ℝ×E=>p.2+p.1•v)).aestronglyMeasurable).2 ⟨.of_forall fun t=>h.comp_add_right (t•v),?_⟩
    --> ⊢ Integrable (fun x => ∫ (y : E), ‖(H ∘ fun p => p.2 + p.1 • v) (x, y)‖) (volume.restrict (Set.Ioc 0 1))
    simp only [Function.comp,integral_add_right_eq_self (fun x=>‖H x‖)]
    --> ⊢ Integrable (fun x => ∫ (x : E), ‖H x‖) (volume.restrict (Set.Ioc 0 1))
    exact integrable_const _
  have s:=integral_integral_swap I
  --> s : ∫ (x : ℝ) in Set.Ioc 0 1, ∫ (y : E), H (y + x • v) = ∫ (y : E), ∫ (x : ℝ) in Set.Ioc 0 1, H (y + x • v)
  have e:∫x,∫t in Set.Ioc (0:ℝ) 1,H (x+t•v) = ∫x,(G (x+v)-G x) := by
    apply integral_congr_ae
    --> ⊢ (fun a => ∫ (t : ℝ) in Set.Ioc 0 1, H (a + t • v)) =ᵐ[volume] fun a => G (a + v) - G a
    filter_upwards [d,I.prod_left_ae] with x a b
    --> x : E;  a : ∀ (t : ℝ), HasDerivAt (fun t => G (x + t • v)) (H (x + t • v)) t
    --> b : Integrable (fun x_1 => Function.uncurry (fun t x => H (x + t • v)) (x_1, x)) (volume.restrict (Set.Ioc 0 1))
    --> ⊢ ∫ (t : ℝ) in Set.Ioc 0 1, H (x + t • v) = G (x + v) - G x
    rw [←intervalIntegral.integral_of_le zero_le_one,intervalIntegral.integral_eq_sub_of_hasDerivAt (fun t _=>a t) ((intervalIntegrable_iff_integrableOn_Ioc_of_le zero_le_one).2 b)]
    --> ⊢ G (x + 1 • v) - G (x + 0 • v) = G (x + v) - G x
    simp
  rw [e,integral_sub (g.comp_add_right v) g] at s
  --> s : ∫ (x : ℝ) in Set.Ioc 0 1, ∫ (y : E), H (y + x • v) = (∫ (a : E), G (a + v)) - ∫ (a : E), G a
  exact ⟨h,by simpa [integral_add_right_eq_self] using s⟩
lemma small {ι} [Fintype ι] (v:ι→E) {f:E→ℝ} (h:Ts f) (x) (n:f x≠0) {e:ℝ} (he:0<e) :
 ∃g:E→ℝ,Ts g ∧ (∃a b:ℝ,g=fun x=>a*f (b•x)) ∧ ∫x,g x^2=1 ∧ ∑i,∫x,fderiv ℝ g x (v i)^2/2 ≤e := by
  have p:0<∫x,f x^2 := (h.c.pow 2).integral_pos_of_hasCompactSupport_nonneg_nonzero h.s (fun x=>sq_nonneg _) (pow_ne_zero 2 n)
  set N:=∫x,f x^2 with hN
  let K:=∑i,∫x,fderiv ℝ f x (v i)^2/2
  obtain ⟨c,c0,hc⟩:=exists_pos_mul_lt he (K/N)
  --> c : ℝ;  c0 : 0 < c;  hc : K / N * c < e
  obtain ⟨b,b0,rfl⟩:∃b:ℝ,0<b ∧ b^2=c:=⟨√c,by positivity,Real.sq_sqrt c0.le⟩
  obtain ⟨a,ha⟩:∃a:ℝ,a^2=b^Module.finrank ℝ E/N:=⟨_,Real.sq_sqrt (by positivity)⟩
  have t:Ts fun x=>f (b•x):=⟨h.1.comp (by fun_prop),h.2.comp_smul b0.ne'⟩
  have S(g:E→ℝ):=Measure.integral_comp_smul_of_nonneg volume g b (hR:=b0.le)
  --> S : ∀ (g : E → ℝ), ∫ (x : E), g (b • x) = (b ^ Module.finrank ℝ E)⁻¹ • ∫ (x : E), g x
  refine ⟨_,t.mul a,⟨a,b,rfl⟩,?_,le_trans (le_of_eq ?_) hc.le⟩
  --> ⊢ ∫ (x : E), (a * f (b • x)) ^ 2 = 1
  · simp only [mul_pow]
    --> ⊢ ∫ (x : E), a ^ 2 * f (b • x) ^ 2 = 1
    rw [integral_const_mul,S (fun x=>f x^2),←hN,ha,smul_eq_mul];/-> ⊢ b ^ Module.finrank ℝ E / N * ((b ^ Module.finrank ℝ E)⁻¹ * N) = 1 -/ field_simp
  --> ⊢ ∑ i, ∫ (x : E), (fderiv ℝ (fun x => a * f (b • x)) x) (v i) ^ 2 / 2 = K / N * b ^ 2
  · simp only [K,Finset.sum_div,Finset.sum_mul]
    --> ⊢ … = ∑ i, (∫ (x : E), (fderiv ℝ f x) (v i) ^ 2 / 2) / N * b ^ 2
    refine Finset.sum_congr rfl fun i _=>?_
    --> i : ι;  x✝ : i ∈ Finset.univ
    --> ⊢ ∫ (x : E), (fderiv ℝ (fun x => a * f (b • x)) x) (v i) ^ 2 / 2 = (∫ (x : E), (fderiv ℝ f x) (v i) ^ 2 / 2) / N * b ^ 2
    simp only [t.dm,fderiv_comp_smul,ContinuousLinearMap.smul_apply,smul_eq_mul,mul_pow,integral_div,integral_const_mul]
    --> ⊢ a ^ 2 * (b ^ 2 * ∫ (a : E), (fderiv ℝ f (b • a)) (v i) ^ 2) / 2 = (∫ (a : E), (fderiv ℝ f a) (v i) ^ 2) / 2 / N * b ^ 2
    rw [S (fun x=>fderiv ℝ f x (v i)^2),ha,smul_eq_mul];/-> ⊢ b ^ Module.finrank ℝ E / N * (b ^ 2 * ((b ^ Module.finrank ℝ E)⁻¹ * ∫ (x : E), (fderiv ℝ f x) (v i) ^ 2)) / 2 = … -/ field_simp
lemma hyp (l:E→ₗ[ℝ]ℝ) (v) (h:l v≠0) : ∀ᵐ x,l x≠0 :=
  measure_eq_zero_iff_ae_notMem.1 (Measure.addHaar_submodule volume (LinearMap.ker l) fun k=>h (by simp [LinearMap.ker_eq_top.1 k]))
end
abbrev ee (k:Fin 3):Space:=EuclideanSpace.single k 1
def nn (c:Space) (k:Fin 3) (x:Space):ℝ:=(x k-c k)/‖x-c‖
lemma ns (x:Space) : ‖x‖^2=x 0^2+x 1^2+x 2^2 := by simp [EuclideanSpace.norm_sq_eq,Fin.sum_univ_three]
lemma np {x c:Space} (h:x≠c) : 0<‖x-c‖:=norm_pos_iff.2 (sub_ne_zero.2 h)
lemma dn (x c:Space) (k) (t:ℝ) (h:x+t•ee k≠c) : HasDerivAt (fun t:ℝ=>‖x+t•ee k-c‖) (nn c k (x+t•ee k)) t := by
  have p:=np h
  --> p : 0 < ‖x + t • ee k - c‖
  have:=((ln x (ee k) t).sub_const c).norm_sq.sqrt (by positivity)
  --> this : HasDerivAt (fun y => √(‖x + y • ee k - c‖ ^ 2)) (2 * inner ℝ (x + t • ee k - c) (ee k) / (2 * √(‖x + t • ee k - c‖ ^ 2))) t
  simp only [Real.sqrt_sq (norm_nonneg _)] at this
  --> this : HasDerivAt (fun y => ‖x + y • ee k - c‖) (2 * inner ℝ (x + t • ee k - c) (ee k) / (2 * ‖x + t • ee k - c‖)) t
  refine this.congr_deriv ?_
  --> ⊢ 2 * inner ℝ (x + t • ee k - c) (ee k) / (2 * ‖x + t • ee k - c‖) = nn c k (x + t • ee k)
  rw [mul_div_mul_left _ _ two_ne_zero,EuclideanSpace.inner_single_right];/-> ⊢ 1 * (starRingEnd ((fun x => ℝ) k)) ((x + t • ee k - c).ofLp k) / ‖x + t • ee k - c‖ = nn c k (x + t • ee k) -/ simp [nn]
lemma av (c:Space) (k) : ∀ᵐ x:Space,∀t:ℝ,x+t•ee k≠c := by
  obtain ⟨j,h⟩:=exists_ne k
  have:=hyp (E:=Space) (EuclideanSpace.projₗ j) (ee j) (by simp)
  filter_upwards [(measurePreserving_sub_right volume c).quasiMeasurePreserving.ae this] with x a t b
  apply a;simp [←b,h]
lemma ane (c:Space) : ∀ᵐ x:Space,x≠c := (av c 0).mono fun x h=>by simpa using h 0
lemma ir {g:Space→ℝ} (h:Continuous g) (s:HasCompactSupport g) (c) : Integrable fun x=>g x/‖x-c‖ := …  -- left out, as it's proved elsewhere
lemma inn {g:Space→ℝ} (h:Integrable g) (c k) : Integrable fun x=>nn c k x*g x :=
  h.bdd_mul (c:=1) (Measurable.aestronglyMeasurable (by unfold nn;fun_prop)) (.of_forall fun x=>by
    --> ⊢ ‖nn c k x‖ ≤ 1
    rw [nn,norm_div,norm_norm];/-> ⊢ ‖x.ofLp k - c.ofLp k‖ / ‖x - c‖ ≤ 1 -/ exact div_le_one_of_le₀ (PiLp.norm_apply_le (x-c) k) (norm_nonneg _))
def Fl (F D:Fin 3→Space→ℝ):=∀f,Ts f→∀k,HI (fun x=>D k x*f x^2+F k x*(2*f x*fderiv ℝ f x (ee k))) 0
lemma Fl.add {F D G H} (a:Fl F D) (b:Fl G H) : Fl (fun k x=>F k x+G k x) (fun k x=>D k x+H k x) := fun f h k=>by
  --> ⊢ HI (fun x => (fun k x => D k x + H k x) k x * f x ^ 2 + (fun k x => F k x + G k x) k x * (2 * f x * (fderiv ℝ f x) (ee k))) 0
  have:=(a f h k).add (b f h k)
  --> this : HI (fun x => D k x * f x ^ 2 + F k x * (2 * f x * (fderiv ℝ f x) (ee k)) + (H k x * f x ^ 2 + G k x * (2 * f x * (fderiv ℝ f x) (ee k)))) (0 + 0)
  rw [add_zero] at this
  --> this : HI (fun x => D k x * f x ^ 2 + F k x * (2 * f x * (fderiv ℝ f x) (ee k)) + (H k x * f x ^ 2 + G k x * (2 * f x * (fderiv ℝ f x) (ee k)))) 0
  exact this.eq fun x=>by ring
lemma fl (c e:Space) (a p q:Space→ℝ) (ha:Continuous a) (hp:Continuous p) (hq:Continuous q)
 (d:∀x k (t:ℝ),x+t•ee k≠c→x+t•ee k≠e→HasDerivAt (fun t:ℝ=>a (x+t•ee k)) (p (x+t•ee k)*nn c k (x+t•ee k)+q (x+t•ee k)*nn e k (x+t•ee k)) t) :
 Fl (fun k x=>a x*nn c k x) (fun k x=>(p x-a x/‖x-c‖)*nn c k x^2+q x*(nn c k x*nn e k x)+a x/‖x-c‖) := by
  intro f h k
  --> f : Space → ℝ;  h : Ts f;  k : Fin 3
  --> ⊢ HI (fun x => (fun k x => …) k x * f x ^ 2 + (fun k x => a x * nn c k x) k x * (2 * f x * (fderiv ℝ f x) (ee k))) 0
  have fc:=h.c
  --> fc : Continuous f
  have dc:=h.dc (ee k)
  --> dc : Continuous fun x => (fderiv ℝ f x) (ee k)
  have I{g:Space→ℝ} (u:Continuous g):Integrable fun x=>g x*f x^2:=(u.mul (fc.pow 2)).integrable_of_hasCompactSupport h.s.mul_left
  have J:=ir (g:=fun x=>a x*f x^2) (by fun_prop) h.s.mul_left c
  --> J : Integrable (fun x => a x * f x ^ 2 / ‖x - c‖) volume
  have K:Integrable fun x=>2*a x*fderiv ℝ f x (ee k)*f x:=Continuous.integrable_of_hasCompactSupport (((continuous_const.mul ha).mul dc).mul fc) h.2.mul_left
  refine ibp (ee k) (inn (I ha) c k) ?_ (by unfold nn;fun_prop) ?_
  --> ⊢ Integrable … volume
  · refine ((inn (((inn ((I hp).sub J) c k).add (inn (I hq) e k)).add K) c k).add J).congr (.of_forall fun x=>?_)
    --> x : Space
    --> ⊢ ((fun x => nn c k x * (((fun x => nn c k x * ((fun x => p x * f x ^ 2) - fun x => a x * f x ^ 2 / ‖x - c‖) x) + fun x => nn e k x * (q x * f x ^ 2)) + fun x => 2 * a x * (fderiv ℝ f x) (ee k) * f x) x) + fun x => a x * f x ^ 2 / ‖x - c‖) x = … x
    simp only [Pi.add_apply,Pi.sub_apply];/-> ⊢ nn c k x * (nn c k x * (p x * f x ^ 2 - a x * f x ^ 2 / ‖x - c‖) + nn e k x * (q x * f x ^ 2) + …) + a x * f x ^ 2 / ‖x - c‖ = (… + a x / ‖x - c‖) * f x ^ 2 + a x * nn c k x * (2 * f x * (fderiv ℝ f x) (ee k)) -/ ring
  --> ⊢ ∀ᵐ (x : Space), ∀ (t : ℝ), HasDerivAt (fun t => nn c k (x + t • ee k) * (a (x + t • ee k) * f (x + t • ee k) ^ 2)) (… k (x + t • ee k) * f (x + t • ee k) ^ 2 + (fun k x => a x * nn c k x) k (x + t • ee k) * (2 * f (x + t • ee k) * (fderiv ℝ f (x + t • ee k)) (ee k))) t
  filter_upwards [av c k,av e k] with x u v t
  --> x : Space;  u : ∀ (t : ℝ), x + t • ee k ≠ c;  v : ∀ (t : ℝ), x + t • ee k ≠ e;  t : ℝ
  --> ⊢ HasDerivAt … (((p (x + t • ee k) - a (x + t • ee k) / ‖x + t • ee k - c‖) * nn c k (x + t • ee k) ^ 2 + q (x + t • ee k) * (nn c k (x + t • ee k) * nn e k (x + t • ee k)) + a (x + t • ee k) / ‖x + t • ee k - c‖) * f (x + t • ee k) ^ 2 + a (x + t • ee k) * nn c k (x + t • ee k) * …) t
  have l:HasDerivAt (fun t:ℝ=>(x+t•ee k) k-c k) 1 t:=by simp;/-> ⊢ HasDerivAt (HAdd.hAdd (x.ofLp k)) 1 t -/ exact (hasDerivAt_id t).const_add (x k)
  have r:=np (u t)
  --> r : 0 < ‖x + t • ee k - c‖
  refine ((l.fun_div (dn x c k t (u t)) r.ne').fun_mul ((d x k t (u t) (v t)).fun_mul (((h.d _).comp_hasDerivAt t (ln x (ee k) t)).fun_pow 2))).congr_deriv ?_
  simp only [nn,Function.comp];generalize x+t•ee k=y at *
  --> y : Space;  r : 0 < ‖y - c‖  ⊢ (long)
  norm_num;field_simp;ring
def T (f:Space→ℝ):=∑k,∫x,fderiv ℝ f x (ee k)^2/2
def U (f:Space→ℝ) (c:Space):=∫x,f x^2/‖x-c‖
lemma hT {f} (h:Ts f) : HI (fun x=>∑k,fderiv ℝ f x (ee k)^2/2) (T f):=HI.sum _ fun k _=>hi (h.di _)
lemma hU {f} (h:Ts f) (c) : HI (fun x=>f x^2/‖x-c‖) (U f c):=hi (ir (h.c.pow 2) h.s c)
lemma Fl.le {F D} (a:Fl F D) {f} (h:Ts f) {W:Space→ℝ} {w E:ℝ} (i:HI (fun x=>W x*f x^2) w)
 (l:∀ᵐ x,W x+(∑k,F k x^2)/2-(∑k,D k x)/2≤E) : w≤T f+E*∫x,f x^2 := by
  have:=i.le (((hT h).add ((hi h.i).mul E)).add ((HI.sum .univ fun k _=>a f h k).mul (1/2))) (l.mono fun x u=>by
    --> x : Space;  u : W x + (∑ k, F k x ^ 2) / 2 - (∑ k, D k x) / 2 ≤ E
    --> ⊢ W x * f x ^ 2 ≤ ∑ k, (fderiv ℝ f x) (ee k) ^ 2 / 2 + E * f x ^ 2 + 1 / 2 * ∑ i, (D i x * f x ^ 2 + F i x * (2 * f x * (fderiv ℝ f x) (ee i)))
    have u:=mul_le_mul_of_nonneg_right u (sq_nonneg (f x))
    --> u : (W x + (∑ k, F k x ^ 2) / 2 - (∑ k, D k x) / 2) * f x ^ 2 ≤ E * f x ^ 2
    have s (k):=sq_nonneg (fderiv ℝ f x (ee k)+F k x*f x)
    --> s : ∀ (k : Fin 3), 0 ≤ ((fderiv ℝ f x) (ee k) + F k x * f x) ^ 2
    simp only [Fin.sum_univ_three] at u ⊢
    --> u : (W x + (F 0 x ^ 2 + F 1 x ^ 2 + F 2 x ^ 2) / 2 - (D 0 x + D 1 x + D 2 x) / 2) * f x ^ 2 ≤ E * f x ^ 2
    --> ⊢ W x * f x ^ 2 ≤ (fderiv ℝ f x) (ee 0) ^ 2 / 2 + (fderiv ℝ f x) (ee 1) ^ 2 / 2 + (fderiv ℝ f x) (ee 2) ^ 2 / 2 + E * f x ^ 2 + 1 / 2 * (D 0 x * f x ^ 2 + F 0 x * (2 * f x * (fderiv ℝ f x) (ee 0)) + (D 1 x * f x ^ 2 + F 1 x * (2 * f x * (fderiv ℝ f x) (ee 1))) + (D 2 x * f x ^ 2 + F 2 x * (2 * f x * (fderiv ℝ f x) (ee 2))))
    linarith [s 0,s 1,s 2])
  --> this : w ≤ (T f + E * ∫ (x : Space), f x ^ 2) + 1 / 2 * ∑ i, 0
  simpa using this
lemma n1 {x c:Space} (h:x≠c) : ∑k,nn c k x^2=1 := by
  have:=np h
  --> this : 0 < ‖x - c‖
  simp only [nn,Fin.sum_univ_three];field_simp;/-> ⊢ (x.ofLp 0 - c.ofLp 0) ^ 2 + (x.ofLp 1 - c.ofLp 1) ^ 2 + (x.ofLp 2 - c.ofLp 2) ^ 2 = ‖x - c‖ ^ 2 -/ simp [ns]
lemma n2 (x c e:Space) : ∑k,nn c k x*nn e k x=(‖x-c‖^2+‖x-e‖^2-‖c-e‖^2)/2/‖x-c‖/‖x-e‖ := by
  simp only [nn,Fin.sum_univ_three,ns,PiLp.sub_apply];ring
lemma s3 (a:ℝ) : ∑_k:Fin 3,a=3*a:=by simp
lemma one {f} (h:Ts f) (c) (z:ℝ) : z*U f c≤T f+z^2/2*∫x,f x^2 := by
  refine (fl c c (fun _=>z) (fun _=>0) (fun _=>0) (by fun_prop) (by fun_prop) (by fun_prop) (fun x k t _ _=>by simpa using hasDerivAt_const t z)).le h (W:=fun x=>z/‖x-c‖) (((hU h c).mul z).eq fun x=>by ring) ((ane c).mono fun x u=>?_)
  --> x : Space;  u : x ≠ c
  --> ⊢ z / ‖x - c‖ + (∑ k, (z * nn c k x) ^ 2) / 2 - (∑ k, ((0 - z / ‖x - c‖) * nn c k x ^ 2 + 0 * (nn c k x * nn c k x) + z / ‖x - c‖)) / 2 ≤ z ^ 2 / 2
  simp only [mul_pow,Finset.sum_add_distrib,←Finset.mul_sum,n1 u,s3];/-> ⊢ z / ‖x - c‖ + z ^ 2 * 1 / 2 - ((0 - z / ‖x - c‖) * 1 + 0 * ∑ i, nn c i x * nn c i x + 3 * (z / ‖x - c‖)) / 2 ≤ z ^ 2 / 2 -/ linarith
def Good (Z E:ℝ):=∀f,Ts f→∀c e:Space,c≠e→Z*((U f c+U f e)/‖c-e‖)≤T f+E*((∫x,f x^2)/‖c-e‖^2)
lemma two (Z E C:ℝ) (a p b q:ℝ→ℝ) (da:∀s,0≤ s→HasDerivAt a (p s) s) (cp:∀s,0≤ s→ ContinuousAt p s)
 (db:∀t,HasDerivAt b (q t) t) (cq:Continuous q)
 (A:∀s,1≤ s→Z*s+(a s^2-p s)*(s^2-1)/2-a s*s-E*s^2/4≤C)
 (B:∀t,t^2≤1→(b t^2-q t)*(1-t^2)/2+b t*t+E*t^2/4+C≤0) : Good Z E := by
  intro f h c e ne
  --> f : Space → ℝ;  h : Ts f;  c e : Space;  ne : c ≠ e
  --> ⊢ Z * ((U f c + U f e) / ‖c - e‖) ≤ T f + E * ((∫ (x : Space), f x ^ 2) / ‖c - e‖ ^ 2)
  have d0:=np ne
  --> d0 : 0 < ‖c - e‖
  obtain ⟨d,hd⟩:∃d,‖c-e‖=d:=⟨_,rfl⟩
  rw [hd] at d0 ⊢
  --> d0 : 0 < d  ⊢ Z * ((U f c + U f e) / d) ≤ T f + E * ((∫ (x : Space), f x ^ 2) / d ^ 2)
  let s (x:Space):=(‖x-c‖+‖x-e‖)/d
  let t(x:Space):=(‖x-c‖-‖x-e‖)/d
  have s0(x):0≤ s x:=by positivity
  have cs:Continuous s:=by fun_prop
  have ct:Continuous t:=by fun_prop
  have c1:Continuous fun x=>a (s x):=continuous_iff_continuousAt.2 fun x=>(da _ (s0 x)).continuousAt.comp cs.continuousAt
  have c2:Continuous fun x=>p (s x):=continuous_iff_continuousAt.2 fun x=>(cp _ (s0 x)).comp cs.continuousAt
  have c3:=(continuous_iff_continuousAt.2 fun x=>(db x).continuousAt).comp ct
  --> c3 : Continuous (b ∘ t)
  have c4:=cq.comp ct
  --> c4 : Continuous (q ∘ t)
  have D1(x k r u v):=(da _ (s0 (x+r•ee k))).comp r (((dn x c k r u).fun_add (dn x e k r v)).div_const d)
  --> D1 : ∀ (x : Space) (k : Fin 3) (r : ℝ), x + r • ee k ≠ c → x + r • ee k ≠ e → HasDerivAt (a ∘ fun x_1 => (‖x + x_1 • ee k - c‖ + ‖x + x_1 • ee k - e‖) / d) (p (s (x + r • ee k)) * ((nn c k (x + r • ee k) + nn e k (x + r • ee k)) / d)) r
  have D2(x k r u v):=(db _).comp r (((dn x c k r u).fun_sub (dn x e k r v)).div_const d)
  --> D2 : ∀ (x : Space) (k : Fin 3) (r : ℝ), x + r • ee k ≠ c → x + r • ee k ≠ e → HasDerivAt (b ∘ fun x_1 => (‖x + x_1 • ee k - c‖ - ‖x + x_1 • ee k - e‖) / d) (q ((‖x + r • ee k - c‖ - ‖x + r • ee k - e‖) / d) * ((nn c k (x + r • ee k) - nn e k (x + r • ee k)) / d)) r
  have F:=fl c e (fun x=>(a (s x)+b (t x))/d) (fun x=>(p (s x)+q (t x))/d^2) (fun x=>(p (s x)-q (t x))/d^2) ((c1.add c3).div_const _) ((c2.add c4).div_const _) ((c2.sub c4).div_const _) fun x k r u v=>(((D1 x k r u v).add (D2 x k r u v)).div_const d).congr_deriv (by simp only [t];ring)
  --> F : Fl (fun k x => (a (s x) + b (t x)) / d * nn c k x) fun k x => ((p (s x) + q (t x)) / d ^ 2 - (a (s x) + b (t x)) / d / ‖x - c‖) * nn c k x ^ 2 + (p (s x) - q (t x)) / d ^ 2 * (nn c k x * nn e k x) + (a (s x) + b (t x)) / d / ‖x - c‖
  have G:=fl e c (fun x=>(a (s x)-b (t x))/d) (fun x=>(p (s x)+q (t x))/d^2) (fun x=>(p (s x)-q (t x))/d^2) ((c1.sub c3).div_const _) ((c2.add c4).div_const _) ((c2.sub c4).div_const _) fun x k r v u=>(((D1 x k r u v).sub (D2 x k r u v)).div_const d).congr_deriv (by simp only [t];ring)
  --> G : Fl (fun k x => (a (s x) - b (t x)) / d * nn e k x) fun k x => ((p (s x) + q (t x)) / d ^ 2 - (a (s x) - b (t x)) / d / ‖x - e‖) * nn e k x ^ 2 + (p (s x) - q (t x)) / d ^ 2 * (nn e k x * nn c k x) + (a (s x) - b (t x)) / d / ‖x - e‖
  have:=(F.add G).le h (E:=E/d^2) (W:=fun x=>Z/d*(1/‖x-c‖+1/‖x-e‖)) ((((hU h c).add (hU h e)).mul (Z/d)).eq fun x=>by ring) (by
    filter_upwards [ane c,ane e] with x u v
    --> x : Space;  u : x ≠ c;  v : x ≠ e  ⊢ (long)
    have r1:=np u
    --> r1 : 0 < ‖x - c‖  ⊢ (long)
    have r2:=np v
    --> r2 : 0 < ‖x - e‖  ⊢ (long)
    have X(a b c d:ℝ):(a*b+c*d)^2=a^2*b^2+c^2*d^2+2*a*c*(b*d):=by ring
    simp only [X,Finset.sum_add_distrib,←Finset.mul_sum,n1 u,n1 v,n2,s3,norm_sub_rev e c,hd]
    have A:=A (s x) ((one_le_div d0).2 (by simpa only [dist_eq_norm,hd] using dist_triangle_left c e x))
    --> A : Z * s x + (a (s x) ^ 2 - p (s x)) * (s x ^ 2 - 1) / 2 - a (s x) * s x - E * s x ^ 2 / 4 ≤ C
    --> ⊢ (long)
    have B:=B (t x) (by
      --> ⊢ t x ^ 2 ≤ 1
      rw [sq_le_one_iff_abs_le_one,abs_div,abs_of_pos d0,div_le_one d0]
      --> ⊢ |‖x - c‖ - ‖x - e‖| ≤ d
      simpa [norm_sub_rev e c,hd] using abs_norm_sub_norm_le (x-c) (x-e))
    --> B : (b (t x) ^ 2 - q (t x)) * (1 - t x ^ 2) / 2 + b (t x) * t x + E * t x ^ 2 / 4 + C ≤ 0  ⊢ (long)
    have K:=div_nonneg (sub_nonneg.2 (add_le_add A B)) (mul_pos r1 r2).le
    --> K : 0 ≤ (C + 0 - (Z * s x + (a (s x) ^ 2 - p (s x)) * (s x ^ 2 - 1) / 2 - a (s x) * s x - E * s x ^ 2 / 4 + ((b (t x) ^ 2 - q (t x)) * (1 - t x ^ 2) / 2 + b (t x) * t x + E * t x ^ 2 / 4 + C))) / (‖x - c‖ * ‖x - e‖)
    --> ⊢ (long)
    refine sub_nonneg.1 (K.trans_eq ?_)
    generalize a (s x)=a1,p (s x)=a2,b (t x)=a3,q (t x)=a4
    --> a1 a2 a3 a4 : ℝ  ⊢ (long)
    simp only [s,t];field_simp;ring)
  --> this : Z / d * (U f c + U f e) ≤ T f + E / d ^ 2 * ∫ (x : Space), f x ^ 2
  linear_combination this
lemma Good.mix {a b A B z E:ℝ} (h:Good a A) (k:Good b B) (l:a<b) (u:a≤z) (v:z≤b) (w:(b-z)*A+(z-a)*B≤(b-a)*E) : Good z E := by
  intro f t c e n
  --> f : Space → ℝ;  t : Ts f;  c e : Space;  n : c ≠ e
  --> ⊢ z * ((U f c + U f e) / ‖c - e‖) ≤ T f + E * ((∫ (x : Space), f x ^ 2) / ‖c - e‖ ^ 2)
  have p:0≤(∫x,f x^2)/‖c-e‖^2:=by positivity
  apply le_of_mul_le_mul_left _ (sub_pos.2 l)
  --> ⊢ (b - a) * (z * ((U f c + U f e) / ‖c - e‖)) ≤ (b - a) * (T f + E * ((∫ (x : Space), f x ^ 2) / ‖c - e‖ ^ 2))
  linarith [mul_le_mul_of_nonneg_left (h f t c e n) (sub_nonneg.2 v),mul_le_mul_of_nonneg_left (k f t c e n) (sub_nonneg.2 u),mul_le_mul_of_nonneg_left w p]
lemma tail (z E:ℝ) (h:0≤z) (l:z^2/2+3*z≤E) : Good z E := by
  refine two z E (z/2-E/4) (fun _=>z/2) (fun _=>0) (fun t=>-z/2*t) (fun _=>-z/2) (fun s _=>hasDerivAt_const _ _) (fun _ _=>by fun_prop) (fun t=>by simpa using (hasDerivAt_id' t).const_mul (-z/2)) (by fun_prop) (fun s u=>?_) (fun t u=>?_)
  --> s : ℝ;  u : 1 ≤ s
  --> ⊢ z * s + ((z / 2) ^ 2 - 0) * (s ^ 2 - 1) / 2 - z / 2 * s - E * s ^ 2 / 4 ≤ z / 2 - E / 4
  · have v:0≤ s^2-1:=by nlinarith
    linarith [mul_nonneg v (sub_nonneg.2 l),mul_nonneg h v,mul_nonneg h (sq_nonneg (s-1))]
  --> t : ℝ;  u : t ^ 2 ≤ 1
  --> ⊢ ((-z / 2 * t) ^ 2 - -z / 2) * (1 - t ^ 2) / 2 + -z / 2 * t * t + E * t ^ 2 / 4 + (z / 2 - E / 4) ≤ 0
  · linarith [mul_nonneg (sub_nonneg.2 u) (sub_nonneg.2 l),sq_nonneg (z*(1-t^2)),mul_nonneg (sub_nonneg.2 u) h]
lemma dmax (x:ℝ) : HasDerivAt (fun x:ℝ=>max x 0^2) (2*max x 0) x := …  -- left out, as it's proved elsewhere
def gg (Z L r:ℝ):=Z*max (1-r^2/L^2) 0^2
def gp (Z L r:ℝ):= -4*Z*r/L^2*max (1-r^2/L^2) 0
def ww (Z L r:ℝ):=Z/r+gg Z L r^2/2-gg Z L r/r-gp Z L r/2
lemma mo {L r:ℝ} (h:0<L) (k:L≤r) : max (1-r^2/L^2) 0=0:=max_eq_right (sub_nonpos.2 ((one_le_div (by positivity)).2 (by gcongr)))
lemma wo (Z L d r:ℝ) (k:d≤r) (h:0≤Z∧0<L∧L≤d) : ww Z L r≤Z/d ∧ gg Z L r=0 := by
  simpa [ww,gg,gp,mo h.2.1 (h.2.2.trans k)] using div_le_div_of_nonneg_left h.1 (h.2.1.trans_le h.2.2) k
lemma wi (Z:ℝ) {L r:ℝ} (h:0<r) (k:r≤L) : ww Z L r=Z*(4*r/L^2-3*r^3/L^4)+Z^2*(1-r^2/L^2)^4/2 := by
  have:=h.trans_le k
  --> this : 0 < L
  have m:max (1-r^2/L^2) 0=1-r^2/L^2:=max_eq_left (sub_nonneg.2 ((div_le_one (by positivity)).2 (by gcongr)))
  simp only [ww,gg,gp,m];field_simp;/-> ⊢ Z * (L ^ 8 * 2 + Z * r * (L ^ 2 - r ^ 2) ^ 4 - L ^ 4 * (L ^ 2 - r ^ 2) ^ 2 * 2 - -(r ^ 2 * L ^ 4 * (L ^ 2 - r ^ 2) * 4)) = Z * r * (r * L ^ 4 * 2 * (L ^ 2 * 4 - r ^ 2 * 3) + Z * (L ^ 2 - r ^ 2) ^ 4) -/ ring
def Vn (x:Space):ℝ:=(nuclei.map fun n=>n.1/‖x-n.2‖).sum
lemma tri (x c e:Space) (d:ℝ) (h:d^2≤‖c-e‖^2) : d≤‖x-c‖+‖x-e‖ :=
  (le_of_sq_le_sq h (norm_nonneg _)).trans (by simpa only [dist_eq_norm] using dist_triangle_left c e x)
set_option maxHeartbeats 4000000
lemma g0:Good 0 0:=tail 0 0 le_rfl (by norm_num)
lemma g1:Good (3/5:ℝ) (601803/1000000:ℝ):=by
  refine two _ _ (-25419/500000:ℝ) (fun s=>(21941/40000:ℝ)-(94131/1000000:ℝ)/(s+(955893/1000000:ℝ))) (fun s=>(94131/1000000:ℝ)/(s+(955893/1000000:ℝ))^2) (fun t=>(-20331/200000:ℝ)*t^1+(209/100000:ℝ)*t^3+(-61/1000000:ℝ)*t^5+(1/500000:ℝ)*t^7) (fun t=>(-20331/200000:ℝ)*1*t^0+(209/100000:ℝ)*3*t^2+(-61/1000000:ℝ)*5*t^4+(1/500000:ℝ)*7*t^6) (fun s u=>(((hasDerivAt_const s (94131/1000000:ℝ)).fun_div ((hasDerivAt_id' s).add_const (955893/1000000:ℝ)) (by positivity)).const_sub (21941/40000:ℝ)).congr_deriv (by ring)) (fun s u=>by fun_prop (disch:=positivity)) (fun t=>(((((hasDerivAt_pow 1 t).const_mul (-20331/200000:ℝ)).fun_add ((hasDerivAt_pow 3 t).const_mul (209/100000:ℝ))).fun_add ((hasDerivAt_pow 5 t).const_mul (-61/1000000:ℝ))).fun_add ((hasDerivAt_pow 7 t).const_mul (1/500000:ℝ))).congr_deriv (by push_cast;ring)) (by fun_prop) (fun x u=>?_) (fun t u=>?_)
  --> x : ℝ;  u : 1 ≤ x
  --> ⊢ 3 / 5 * x + ((21941 / 40000 - 94131 / 1000000 / (x + 955893 / 1000000)) ^ 2 - 94131 / 1000000 / (x + 955893 / 1000000) ^ 2) * (x ^ 2 - 1) / 2 - (21941 / 40000 - 94131 / 1000000 / (x + 955893 / 1000000)) * x - 601803 / 1000000 * x ^ 2 / 4 ≤ -25419 / 500000
  · have K:0≤(34919*x^4/3200000000 + 286509667667*x^3/1600000000000000 - 2999607633804668369*x^2/3200000000000000000000 + 35414062365417*x/20000000000000000 - 3141340487410132431/3200000000000000000000:ℝ):=by
      rcases le_total (x) (2:ℝ) with hh|hh
      --> hh : x ≤ 2
      · skip
        have H(y w:ℝ) (_:0≤y) (_:0≤w):0≤(166550240732399/4000000000000000000:ℝ)*y^0*w^4+(1029364743601530031/1600000000000000000000:ℝ)*y^1*w^3+(4305711678290996617/3200000000000000000000:ℝ)*y^2*w^2+(460111375081311231/400000000000000000000:ℝ)*y^3*w^1+(1335587616976634093/3200000000000000000000:ℝ)*y^4*w^0:=by positivity
        have H:=H (x-(1:ℝ)) ((2:ℝ)-x) (by linarith) (by linarith)
        --> H : 0 ≤ … * (x - 1) ^ 0 * (2 - x) ^ 4 + … * (x - 1) ^ 1 * (2 - x) ^ 3 + … * (x - 1) ^ 2 * (2 - x) ^ 2 + … * (x - 1) ^ 3 * (2 - x) ^ 1 + … * (x - 1) ^ 4 * (2 - x) ^ 0
        linarith only [H]
      --> hh : 2 ≤ x
      · skip
        have H(y w:ℝ) (_:0≤y) (_:0≤w):0≤(1335587616976634093/3200000000000000000000:ℝ)*y^0*w^4+(415364866814011631/800000000000000000000:ℝ)*y^1*w^3+(1276564378199331631/3200000000000000000000:ℝ)*y^2*w^2+(426185667667/1600000000000000:ℝ)*y^3*w^1+(34919/3200000000:ℝ)*y^4*w^0:=by positivity
        have H:=H (x-(2:ℝ)) (1) (by linarith) (by linarith)
        --> H : 0 ≤ … * (x - 2) ^ 0 * 1 ^ 4 + … * (x - 2) ^ 1 * 1 ^ 3 + … * (x - 2) ^ 2 * 1 ^ 2 + 426185667667 / 1600000000000000 * (x - 2) ^ 3 * 1 ^ 1 + 34919 / 3200000000 * (x - 2) ^ 4 * 1 ^ 0
        linarith only [H]
    have x0:0<x:=by linarith only [u]
    refine sub_nonneg.1 ((div_nonneg K (sq_nonneg (x+(955893/1000000:ℝ)))).trans_eq ?_)
    --> ⊢ (34919 * x ^ 4 / 3200000000 + 286509667667 * x ^ 3 / 1600000000000000 - 2999607633804668369 * x ^ 2 / 3200000000000000000000 + 35414062365417 * x / 20000000000000000 - 3141340487410132431 / 3200000000000000000000) / (x + 955893 / 1000000) ^ 2 = -25419 / 500000 - (… - 601803 / 1000000 * x ^ 2 / 4)
    field_simp;ring
  --> t : ℝ;  u : t ^ 2 ≤ 1
  --> ⊢ ((-20331 / 200000 * t ^ 1 + 209 / 100000 * t ^ 3 + -61 / 1000000 * t ^ 5 + 1 / 500000 * t ^ 7) ^ 2 - (-20331 / 200000 * 1 * t ^ 0 + 209 / 100000 * 3 * t ^ 2 + -61 / 1000000 * 5 * t ^ 4 + 1 / 500000 * 7 * t ^ 6)) * (1 - t ^ 2) / 2 + (-20331 / 200000 * t ^ 1 + 209 / 100000 * t ^ 3 + -61 / 1000000 * t ^ 5 + 1 / 500000 * t ^ 7) * t + 601803 / 1000000 * t ^ 2 / 4 + -25419 / 500000 ≤ 0
  · have:=sq_nonneg t
    --> this : 0 ≤ t ^ 2
    have H(y w:ℝ) (_:0≤y) (_:0≤w):0≤(21/2000000:ℝ)*y^0*w^8+(6710439/80000000000:ℝ)*y^1*w^7+(471987/1600000000:ℝ)*y^2*w^6+(238446823/400000000000:ℝ)*y^3*w^5+(75624003/100000000000:ℝ)*y^4*w^4+(307736571/500000000000:ℝ)*y^5*w^3+(9774003/31250000000:ℝ)*y^6*w^2+(5642457/62500000000:ℝ)*y^7*w^1+(9/800000:ℝ)*y^8*w^0:=by positivity
    have H:=H (t^2-(0:ℝ)) ((1:ℝ)-t^2) (by linarith) (by linarith)
    linarith only [H]

-- Left out here: 20 repetitive declarations (g2, g3, g4, …, g21).
lemma good (z:ℝ) (h:0≤z):Good z (0.533*z^2+1.1545*z):=by
  rcases le_total z (3/5:ℝ) with k|h'
  · exact g0.mix g1 (by norm_num) h k (by linarith [sq_nonneg (z-(0:ℝ))])
  clear h;have h:=h';clear h'
  rcases le_total z (11/10:ℝ) with k|h'
  · exact g1.mix g2 (by norm_num) h k (by linarith [sq_nonneg (z-(40143/41000:ℝ))])
  clear h;have h:=h';clear h'
  rcases le_total z (3/2:ℝ) with k|h'
  · exact g2.mix g3 (by norm_num) h k (by linarith [sq_nonneg (z-(3/2:ℝ))])
  clear h;have h:=h';clear h'
  rcases le_total z (9/5:ℝ) with k|h'
  · exact g3.mix g4 (by norm_num) h k (by linarith [sq_nonneg (z-(9/5:ℝ))])
  clear h;have h:=h';clear h'
  rcases le_total z (2:ℝ) with k|h'
  · exact g4.mix g5 (by norm_num) h k (by linarith [sq_nonneg (z-(2:ℝ))])
  clear h;have h:=h';clear h'
  rcases le_total z (11/5:ℝ) with k|h'
  · exact g5.mix g6 (by norm_num) h k (by linarith [sq_nonneg (z-(466897/213200:ℝ))])
  … (24 more lines like those above)
  clear h;have h:=h';clear h'
  rcases le_total z (9:ℝ) with k|h'
  · exact g14.mix g15 (by norm_num) h k (by linarith [sq_nonneg (z-(8453901/1172600:ℝ))])
  clear h;have h:=h';clear h'
  rcases le_total z (25/2:ℝ) with k|h'
  · exact g15.mix g16 (by norm_num) h k (by linarith [sq_nonneg (z-(18519099/1865500:ℝ))])
  clear h;have h:=h';clear h'
  rcases le_total z (35/2:ℝ) with k|h'
  · exact g16.mix g17 (by norm_num) h k (by linarith [sq_nonneg (z-(74366729/5330000:ℝ))])
  clear h;have h:=h';clear h'
  rcases le_total z (24:ℝ) with k|h'
  · exact g17.mix g18 (by norm_num) h k (by linarith [sq_nonneg (z-(26871271/1385800:ℝ))])
  clear h;have h:=h';clear h'
  rcases le_total z (33:ℝ) with k|h'
  · exact g18.mix g19 (by norm_num) h k (by linarith [sq_nonneg (z-(85482413/3198000:ℝ))])
  clear h;have h:=h';clear h'
  rcases le_total z (44:ℝ) with k|h'
  · exact g19.mix g20 (by norm_num) h k (by linarith [sq_nonneg (z-(38618217/1066000:ℝ))])
  clear h;have h:=h';clear h'
  rcases le_total z (56:ℝ) with k|h'
  · exact g20.mix g21 (by norm_num) h k (by linarith [sq_nonneg (z-(100608423/2132000:ℝ))])
  clear h;have h:=h';clear h'
  exact tail _ _ (by linarith) (by nlinarith)
def c0:Space:=!₂[0, 0, -1.468]
def c1:Space:=!₂[2.898, 0, 1.754]
def c2:Space:=!₂[-2.898, 0, 1.754]
def c3:Space:=!₂[2.465, 0, -2.326]
def c4:Space:=!₂[-2.465, 0, -2.326]
lemma Vne (x):Vn x=4/‖x-c0‖+3/‖x-c1‖+3/‖x-c2‖+1/‖x-c3‖+1/‖x-c4‖:=by
  simp only [Vn,nuclei,List.map,List.sum_cons,List.sum_nil,c0,c1,c2,c3,c4,add_zero,add_assoc]
lemma pw (x:Space) (u0:0<‖x-c0‖) (u1:0<‖x-c1‖) (u2:0<‖x-c2‖) (u3:0<‖x-c3‖) (u4:0<‖x-c4‖):ww 4 (11/5:ℝ) ‖x-c0‖+ww 3 (2:ℝ) ‖x-c1‖+ww 3 (2:ℝ) ‖x-c2‖+ww 1 (2/5:ℝ) ‖x-c3‖+ww 1 (2/5:ℝ) ‖x-c4‖≤10.86 ∧ ∀k,(gg 4 (11/5:ℝ) ‖x-c0‖*nn c0 k x+gg 3 (2:ℝ) ‖x-c1‖*nn c1 k x+gg 3 (2:ℝ) ‖x-c2‖*nn c2 k x+gg 1 (2/5:ℝ) ‖x-c3‖*nn c3 k x+gg 1 (2/5:ℝ) ‖x-c4‖*nn c4 k x)^2=gg 4 (11/5:ℝ) ‖x-c0‖^2*nn c0 k x^2+gg 3 (2:ℝ) ‖x-c1‖^2*nn c1 k x^2+gg 3 (2:ℝ) ‖x-c2‖^2*nn c2 k x^2+gg 1 (2/5:ℝ) ‖x-c3‖^2*nn c3 k x^2+gg 1 (2/5:ℝ) ‖x-c4‖^2*nn c4 k x^2:=by
  have t1:=tri x c0 c1 (4333/1000:ℝ) (by rw [ns];simp [c0,c1];norm_num)
  have t2:=tri x c0 c2 (4333/1000:ℝ) (by rw [ns];simp [c0,c2];norm_num)
  have t3:=tri x c0 c3 (261/100:ℝ) (by rw [ns];simp [c0,c3];norm_num)
  have t4:=tri x c0 c4 (261/100:ℝ) (by rw [ns];simp [c0,c4];norm_num)
  rcases le_total ‖x-c0‖ (41/100:ℝ) with k|l0
  · have K:ww 4 (11/5:ℝ) ‖x-c0‖≤(18170579/2157650:ℝ):=by
      rw [wi _ u0 (by linarith only [k])]
      rcases le_total (‖x-c0‖) (41/200:ℝ) with hh|hh
      · skip
        have H(y w:ℝ) (_:0≤y) (_:0≤w):0≤(46560204800000000000000/344573478412258513:ℝ)*y^0*w^8+(3273781862400000000000000/3790308262534843643:ℝ)*y^1*w^7+(8913571584000000000000000/3790308262534843643:ℝ)*y^2*w^6+(1623633587597600000000000000/458627299766716080803:ℝ)*y^3*w^5+(133268665179696000000000000/41693390887883280073:ℝ)*y^4*w^4+(804273862919424000000000000/458627299766716080803:ℝ)*y^5*w^3+(31311196365325404860000000000/55493903271772645777163:ℝ)*y^6*w^2+(5385101393287001720000000000/55493903271772645777163:ℝ)*y^7*w^1+(48325405937649977304740625000/6714762295884490139036723:ℝ)*y^8*w^0:=by positivity
        have H:=H (‖x-c0‖-(0:ℝ)) ((41/200:ℝ)-‖x-c0‖) (by linarith) (by linarith)
        linear_combination H
      · skip
        have H(y w:ℝ) (_:0≤y) (_:0≤w):0≤(48325405937649977304740625000/6714762295884490139036723:ℝ)*y^0*w^8+(121609226414672428755850000000/6714762295884490139036723:ℝ)*y^1*w^7+(78738464992990532510950000000/6714762295884490139036723:ℝ)*y^2*w^6+(604094794147305423163800000000/6714762295884490139036723:ℝ)*y^3*w^5+(2705820583689148247309500000000/6714762295884490139036723:ℝ)*y^4*w^4+(4807268594535191880495200000000/6714762295884490139036723:ℝ)*y^5*w^3+(4247477991452036191855200000000/6714762295884490139036723:ℝ)*y^6*w^2+(1883727232753456781814400000000/6714762295884490139036723:ℝ)*y^7*w^1+(336337303888608834493600000000/6714762295884490139036723:ℝ)*y^8*w^0:=by positivity
        have H:=H (‖x-c0‖-(41/200:ℝ)) ((41/100:ℝ)-‖x-c0‖) (by linarith) (by linarith)
        linear_combination H
    have o1:=wo 3 (2:ℝ) (3923/1000:ℝ) ‖x-c1‖ (by linarith only [k,t1]) (by norm_num)
    have o2:=wo 3 (2:ℝ) (3923/1000:ℝ) ‖x-c2‖ (by linarith only [k,t2]) (by norm_num)
    have o3:=wo 1 (2/5:ℝ) (11/5:ℝ) ‖x-c3‖ (by linarith only [k,t3]) (by norm_num)
    have o4:=wo 1 (2/5:ℝ) (11/5:ℝ) ‖x-c4‖ (by linarith only [k,t4]) (by norm_num)
    exact ⟨by linarith only [K,o1.1,o2.1,o3.1,o4.1],fun k=>by rw [o1.2,o2.2,o3.2,o4.2];ring⟩
  rcases le_total ‖x-c0‖ (59/100:ℝ) with k|l0
  · have K:ww 4 (11/5:ℝ) ‖x-c0‖≤(156262349/18902150:ℝ):=by
      rw [wi _ u0 (by linarith only [k])]
      have H(y w:ℝ) (_:0≤y) (_:0≤w):0≤(169701777367748596326953125/111627895204996543476576:ℝ)*y^0*w^8+(4337240388053423563868359375/13953486900624567934572:ℝ)*y^1*w^7+(63876087574048969020148046875/27906973801249135869144:ℝ)*y^2*w^6+(101551834839772388908406640625/13953486900624567934572:ℝ)*y^3*w^5+(715955522303381645851912109375/55813947602498271738288:ℝ)*y^4*w^4+(188584075055270866202859765625/13953486900624567934572:ℝ)*y^5*w^3+(237509634459019996899991796875/27906973801249135869144:ℝ)*y^6*w^2+(41391035474123493493633984375/13953486900624567934572:ℝ)*y^7*w^1+(49289849914003318669139453125/111627895204996543476576:ℝ)*y^8*w^0:=by positivity
      have H:=H (‖x-c0‖-(41/100:ℝ)) ((59/100:ℝ)-‖x-c0‖) (by linarith) (by linarith)
      linear_combination H
    have o1:=wo 3 (2:ℝ) (3743/1000:ℝ) ‖x-c1‖ (by linarith only [k,t1]) (by norm_num)
    have o2:=wo 3 (2:ℝ) (3743/1000:ℝ) ‖x-c2‖ (by linarith only [k,t2]) (by norm_num)
    have o3:=wo 1 (2/5:ℝ) (101/50:ℝ) ‖x-c3‖ (by linarith only [k,t3]) (by norm_num)
    have o4:=wo 1 (2/5:ℝ) (101/50:ℝ) ‖x-c4‖ (by linarith only [k,t4]) (by norm_num)
    exact ⟨by linarith only [K,o1.1,o2.1,o3.1,o4.1],fun k=>by rw [o1.2,o2.2,o3.2,o4.2];ring⟩
  rcases le_total ‖x-c0‖ (51/50:ℝ) with k|l0
  · have K:ww 4 (11/5:ℝ) ‖x-c0‖≤(205204481/26338350:ℝ):=by
      rw [wi _ u0 (by linarith only [k])]
      have H(y w:ℝ) (_:0≤y) (_:0≤w):0≤(12165758652104369934353125000/1319798669179250102345682927:ℝ)*y^0*w^8+(1780059005125593720508850000000/1319798669179250102345682927:ℝ)*y^1*w^7+(12899458917106017311898550000000/1319798669179250102345682927:ℝ)*y^2*w^6+(40407487607542018217883800000000/1319798669179250102345682927:ℝ)*y^3*w^5+(69969032220730490617295500000000/1319798669179250102345682927:ℝ)*y^4*w^4+(72183450340128342260199200000000/1319798669179250102345682927:ℝ)*y^5*w^3+(44360748219423068933048800000000/1319798669179250102345682927:ℝ)*y^6*w^2+(15043291601662147675990400000000/1319798669179250102345682927:ℝ)*y^7*w^1+(2172864198052059295386400000000/1319798669179250102345682927:ℝ)*y^8*w^0:=by positivity
      have H:=H (‖x-c0‖-(59/100:ℝ)) ((51/50:ℝ)-‖x-c0‖) (by linarith) (by linarith)
      linear_combination H
    have o1:=wo 3 (2:ℝ) (3313/1000:ℝ) ‖x-c1‖ (by linarith only [k,t1]) (by norm_num)
    have o2:=wo 3 (2:ℝ) (3313/1000:ℝ) ‖x-c2‖ (by linarith only [k,t2]) (by norm_num)
    have o3:=wo 1 (2/5:ℝ) (159/100:ℝ) ‖x-c3‖ (by linarith only [k,t3]) (by norm_num)
    have o4:=wo 1 (2/5:ℝ) (159/100:ℝ) ‖x-c4‖ (by linarith only [k,t4]) (by norm_num)
    exact ⟨by linarith only [K,o1.1,o2.1,o3.1,o4.1],fun k=>by rw [o1.2,o2.2,o3.2,o4.2];ring⟩
  rcases le_total ‖x-c0‖ (183/100:ℝ) with k|l0
  · have K:ww 4 (11/5:ℝ) ‖x-c0‖≤(28791031/4880850:ℝ):=by
      rw [wi _ u0 (by linarith only [k])]
      … (22 more lines like those above)
  have t4:=tri x c1 c4 (3369/500:ℝ) (by rw [ns];simp [c1,c4];norm_num)
  rcases le_total ‖x-c1‖ (2:ℝ) with k|l1
  · have K:ww 3 (2:ℝ) ‖x-c1‖≤(2113594225494689/275625079646150:ℝ):=by
      rw [wi _ u1 (by linarith only [k])]
      have H(y w:ℝ) (_:0≤y) (_:0≤w):0≤(436640683543507/35280010194707200:ℝ)*y^0*w^8+(1333125114704803/17640005097353600:ℝ)*y^1*w^7+(2229609545866099/8820002548676800:ℝ)*y^2*w^6+(45182817981649759/70560020389414400:ℝ)*y^3*w^5+(15285377523290461/14112004077882880:ℝ)*y^4*w^4+(36441569243043917/35280010194707200:ℝ)*y^5*w^3+(18427503431256571/35280010194707200:ℝ)*y^6*w^2+(11534064750857587/70560020389414400:ℝ)*y^7*w^1+(212519575753183/8820002548676800:ℝ)*y^8*w^0:=by positivity
      have H:=H (‖x-c1‖-(0:ℝ)) ((2:ℝ)-‖x-c1‖) (by linarith) (by linarith)
      linear_combination H
    have o0:=wo 4 (11/5:ℝ) (2333/1000:ℝ) ‖x-c0‖ (by linarith only [k,t0]) (by norm_num)
    have o2:=wo 3 (2:ℝ) (949/250:ℝ) ‖x-c2‖ (by linarith only [k,t2]) (by norm_num)
    have o3:=wo 1 (2/5:ℝ) (1051/500:ℝ) ‖x-c3‖ (by linarith only [k,t3]) (by norm_num)
    have o4:=wo 1 (2/5:ℝ) (2369/500:ℝ) ‖x-c4‖ (by linarith only [k,t4]) (by norm_num)
    exact ⟨by linarith only [K,o0.1,o2.1,o3.1,o4.1],fun k=>by rw [o0.2,o2.2,o3.2,o4.2];ring⟩
  have t0:=tri x c2 c0 (4333/1000:ℝ) (by rw [ns];simp [c2,c0];norm_num)
  have t1:=tri x c2 c1 (1449/250:ℝ) (by rw [ns];simp [c2,c1];norm_num)
  have t3:=tri x c2 c3 (3369/500:ℝ) (by rw [ns];simp [c2,c3];norm_num)
  have t4:=tri x c2 c4 (2051/500:ℝ) (by rw [ns];simp [c2,c4];norm_num)
  rcases le_total ‖x-c2‖ (2:ℝ) with k|l2
  · have K:ww 3 (2:ℝ) ‖x-c2‖≤(2113594225494689/275625079646150:ℝ):=by
      rw [wi _ u2 (by linarith only [k])]
      have H(y w:ℝ) (_:0≤y) (_:0≤w):0≤(436640683543507/35280010194707200:ℝ)*y^0*w^8+(1333125114704803/17640005097353600:ℝ)*y^1*w^7+(2229609545866099/8820002548676800:ℝ)*y^2*w^6+(45182817981649759/70560020389414400:ℝ)*y^3*w^5+(15285377523290461/14112004077882880:ℝ)*y^4*w^4+(36441569243043917/35280010194707200:ℝ)*y^5*w^3+(18427503431256571/35280010194707200:ℝ)*y^6*w^2+(11534064750857587/70560020389414400:ℝ)*y^7*w^1+(212519575753183/8820002548676800:ℝ)*y^8*w^0:=by positivity
      have H:=H (‖x-c2‖-(0:ℝ)) ((2:ℝ)-‖x-c2‖) (by linarith) (by linarith)
      linear_combination H
    have o0:=wo 4 (11/5:ℝ) (2333/1000:ℝ) ‖x-c0‖ (by linarith only [k,t0]) (by norm_num)
    have o1:=wo 3 (2:ℝ) (949/250:ℝ) ‖x-c1‖ (by linarith only [k,t1]) (by norm_num)
    have o3:=wo 1 (2/5:ℝ) (2369/500:ℝ) ‖x-c3‖ (by linarith only [k,t3]) (by norm_num)
    have o4:=wo 1 (2/5:ℝ) (1051/500:ℝ) ‖x-c4‖ (by linarith only [k,t4]) (by norm_num)
    exact ⟨by linarith only [K,o0.1,o1.1,o3.1,o4.1],fun k=>by rw [o0.2,o1.2,o3.2,o4.2];ring⟩
  have t0:=tri x c3 c0 (261/100:ℝ) (by rw [ns];simp [c3,c0];norm_num)
  have t1:=tri x c3 c1 (2051/500:ℝ) (by rw [ns];simp [c3,c1];norm_num)
  have t2:=tri x c3 c2 (3369/500:ℝ) (by rw [ns];simp [c3,c2];norm_num)
  have t4:=tri x c3 c4 (493/100:ℝ) (by rw [ns];simp [c3,c4];norm_num)
  rcases le_total ‖x-c3‖ (2/5:ℝ) with k|l3
  · have K:ww 1 (2/5:ℝ) ‖x-c3‖≤(73851765951007/9787412292450:ℝ):=by
      rw [wi _ u3 (by linarith only [k])]
      have H(y w:ℝ) (_:0≤y) (_:0≤w):0≤(538734842224859375/50111550937344:ℝ)*y^0*w^8+(1772618576225609375/25055775468672:ℝ)*y^1*w^7+(38613331257546875/195748245849:ℝ)*y^2*w^6+(31205457927438546875/100223101874688:ℝ)*y^3*w^5+(31761843388129140625/100223101874688:ℝ)*y^4*w^4+(11282504006505015625/50111550937344:ℝ)*y^5*w^3+(5832412399589421875/50111550937344:ℝ)*y^6*w^2+(4261300439116109375/100223101874688:ℝ)*y^7*w^1+(385806525155328125/50111550937344:ℝ)*y^8*w^0:=by positivity
      have H:=H (‖x-c3‖-(0:ℝ)) ((2/5:ℝ)-‖x-c3‖) (by linarith) (by linarith)
      linear_combination H
    have o0:=wo 4 (11/5:ℝ) (221/100:ℝ) ‖x-c0‖ (by linarith only [k,t0]) (by norm_num)
    have o1:=wo 3 (2:ℝ) (1851/500:ℝ) ‖x-c1‖ (by linarith only [k,t1]) (by norm_num)
    have o2:=wo 3 (2:ℝ) (3169/500:ℝ) ‖x-c2‖ (by linarith only [k,t2]) (by norm_num)
    have o4:=wo 1 (2/5:ℝ) (453/100:ℝ) ‖x-c4‖ (by linarith only [k,t4]) (by norm_num)
    exact ⟨by linarith only [K,o0.1,o1.1,o2.1,o4.1],fun k=>by rw [o0.2,o1.2,o2.2,o4.2];ring⟩
  have t0:=tri x c4 c0 (261/100:ℝ) (by rw [ns];simp [c4,c0];norm_num)
  have t1:=tri x c4 c1 (3369/500:ℝ) (by rw [ns];simp [c4,c1];norm_num)
  have t2:=tri x c4 c2 (2051/500:ℝ) (by rw [ns];simp [c4,c2];norm_num)
  have t3:=tri x c4 c3 (493/100:ℝ) (by rw [ns];simp [c4,c3];norm_num)
  rcases le_total ‖x-c4‖ (2/5:ℝ) with k|l4
  · have K:ww 1 (2/5:ℝ) ‖x-c4‖≤(73851765951007/9787412292450:ℝ):=by
      rw [wi _ u4 (by linarith only [k])]
      have H(y w:ℝ) (_:0≤y) (_:0≤w):0≤(538734842224859375/50111550937344:ℝ)*y^0*w^8+(1772618576225609375/25055775468672:ℝ)*y^1*w^7+(38613331257546875/195748245849:ℝ)*y^2*w^6+(31205457927438546875/100223101874688:ℝ)*y^3*w^5+(31761843388129140625/100223101874688:ℝ)*y^4*w^4+(11282504006505015625/50111550937344:ℝ)*y^5*w^3+(5832412399589421875/50111550937344:ℝ)*y^6*w^2+(4261300439116109375/100223101874688:ℝ)*y^7*w^1+(385806525155328125/50111550937344:ℝ)*y^8*w^0:=by positivity
      have H:=H (‖x-c4‖-(0:ℝ)) ((2/5:ℝ)-‖x-c4‖) (by linarith) (by linarith)
      linear_combination H
    have o0:=wo 4 (11/5:ℝ) (221/100:ℝ) ‖x-c0‖ (by linarith only [k,t0]) (by norm_num)
    have o1:=wo 3 (2:ℝ) (3169/500:ℝ) ‖x-c1‖ (by linarith only [k,t1]) (by norm_num)
    have o2:=wo 3 (2:ℝ) (1851/500:ℝ) ‖x-c2‖ (by linarith only [k,t2]) (by norm_num)
    have o3:=wo 1 (2/5:ℝ) (453/100:ℝ) ‖x-c3‖ (by linarith only [k,t3]) (by norm_num)
    exact ⟨by linarith only [K,o0.1,o1.1,o2.1,o3.1],fun k=>by rw [o0.2,o1.2,o2.2,o3.2];ring⟩
  have o0:=wo 4 (11/5:ℝ) _ _ l0 (by norm_num)
  have o1:=wo 3 (2:ℝ) _ _ l1 (by norm_num)
  have o2:=wo 3 (2:ℝ) _ _ l2 (by norm_num)
  have o3:=wo 1 (2/5:ℝ) _ _ l3 (by norm_num)
  have o4:=wo 1 (2/5:ℝ) _ _ l4 (by norm_num)
  exact ⟨by linarith only [o0.1,o1.1,o2.1,o3.1,o4.1],fun k=>by rw [o0.2,o1.2,o2.2,o3.2,o4.2];ring⟩
open MeasureTheory
set_option maxHeartbeats 1000000
def UN (f:Space→ℝ):=4*U f c0+3*U f c1+3*U f c2+U f c3+U f c4
lemma hN {f} (h:Ts f):HI (fun x=>Vn x*f x^2) (UN f):=
  ((((((hU h c0).mul 4).add ((hU h c1).mul 3)).add ((hU h c2).mul 3)).add (hU h c3)).add (hU h c4)).eq fun x=>by rw [Vne];/-> ⊢ 4 * (f x ^ 2 / ‖x - c0‖) + 3 * (f x ^ 2 / ‖x - c1‖) + 3 * (f x ^ 2 / ‖x - c2‖) + f x ^ 2 / ‖x - c3‖ + f x ^ 2 / ‖x - c4‖ = (4 / ‖x - c0‖ + 3 / ‖x - c1‖ + 3 / ‖x - c2‖ + 1 / ‖x - c3‖ + 1 / ‖x - c4‖) * f x ^ 2 -/ ring
lemma nuc {f} (h:Ts f):UN f≤T f+10.86*∫x,f x^2:=by
  have F(c:Space) (Z L:ℝ):=fl c c (fun x=>gg Z L ‖x-c‖) (fun x=>gp Z L ‖x-c‖) (fun _=>0) (by unfold gg;fun_prop) (by unfold gp;fun_prop) (by fun_prop) fun x k t u _=>
    (((dmax _).comp t ((((dn x c k t u).fun_pow 2).div_const (L^2)).const_sub 1)).const_mul Z).congr_deriv (by simp only [gp];push_cast;/-> c : Space;  Z L : ℝ;  x : Space;  k : Fin 3;  t : ℝ;  u x✝ : x + t • ee k ≠ c  ⊢ Z * (2 * max (1 - ‖x + t • ee k - c‖ ^ 2 / L ^ 2) 0 * -(2 * ‖x + t • ee k - c‖ ^ 1 * nn c k (x + t • ee k) / L ^ 2)) = -4 * Z * ‖x + t • ee k - c‖ / L ^ 2 * max (1 - ‖x + t • ee k - c‖ ^ 2 / L ^ 2) 0 * nn c k (x + t • ee k) + 0 * nn c k (x + t • ee k) -/ ring)
  --> F : ∀ (c : Space) (Z L : ℝ), Fl (fun k x => gg Z L ‖x - c‖ * nn c k x) fun k x => (gp Z L ‖x - c‖ - gg Z L ‖x - c‖ / ‖x - c‖) * nn c k x ^ 2 + 0 * (nn c k x * nn c k x) + gg Z L ‖x - c‖ / ‖x - c‖
  refine (((((F c0 4 (11/5)).add (F c1 3 2)).add (F c2 3 2)).add (F c3 1 (2/5))).add (F c4 1 (2/5))).le h (hN h) ?_
  filter_upwards [ane c0,ane c1,ane c2,ane c3,ane c4] with x a b c d e
  --> x : Space;  a : x ≠ c0;  b : x ≠ c1;  c : x ≠ c2;  d : x ≠ c3;  e : x ≠ c4  ⊢ (long)
  obtain ⟨p,q⟩:=pw x (np a) (np b) (np c) (np d) (np e)
  --> p : ww 4 (11 / 5) ‖x - c0‖ + ww 3 2 ‖x - c1‖ + ww 3 2 ‖x - c2‖ + ww 1 (2 / 5) ‖x - c3‖ + ww 1 (2 / 5) ‖x - c4‖ ≤ 10.86
  --> q : ∀ (k : Fin 3), (gg 4 (11 / 5) ‖x - c0‖ * nn c0 k x + gg 3 2 ‖x - c1‖ * nn c1 k x + gg 3 2 ‖x - c2‖ * nn c2 k x + gg 1 (2 / 5) ‖x - c3‖ * nn c3 k x + gg 1 (2 / 5) ‖x - c4‖ * nn c4 k x) ^ 2 = gg 4 (11 / 5) ‖x - c0‖ ^ 2 * nn c0 k x ^ 2 + gg 3 2 ‖x - c1‖ ^ 2 * nn c1 k x ^ 2 + gg 3 2 ‖x - c2‖ ^ 2 * nn c2 k x ^ 2 + gg 1 (2 / 5) ‖x - c3‖ ^ 2 * nn c3 k x ^ 2 + gg 1 (2 / 5) ‖x - c4‖ ^ 2 * nn c4 k x ^ 2
  --> ⊢ (long)
  simp only [q,Finset.sum_add_distrib,←Finset.mul_sum,n1 a,n1 b,n1 c,n1 d,n1 e,s3,Vne]
  unfold ww at p;linarith only [p]
abbrev X (n:ℕ):=Fin n→Space
instance (n):(volume:Measure (X n)).IsAddHaarMeasure:=Measure.pi.isAddHaarMeasure _
section
variable {n:ℕ}
def ins (i:Fin (n+1)) (y:Space) (z:X n):X (n+1):=i.insertNth y z
lemma fub (i:Fin (n+1)) {G:X (n+1)→ℝ} {a} (h:HI G a):HI (fun z=>∫y,G (ins i y z)) a ∧ HI (fun y=>∫z,G (ins i y z)) a:=by
  have m:=(volume_preserving_piFinSuccAbove (fun _=>Space) i).symm
  --> m : MeasurePreserving (⇑(MeasurableEquiv.piFinSuccAbove (fun x => Space) i).symm) volume volume
  have I:Integrable (fun p:Space×X n=>G (ins i p.1 p.2)) (volume.prod volume):=m.integrable_comp_of_integrable h.1
  have e:∫p:Space×X n,G (ins i p.1 p.2) ∂(volume.prod volume)=a:=(m.integral_comp' G).trans h.2
  exact ⟨⟨I.integral_prod_right,(integral_prod_symm _ I).symm.trans e⟩,I.integral_prod_left,(integral_prod _ I).symm.trans e⟩
lemma aff {E:Type} [NormedAddCommGroup E] [NormedSpace ℝ E] [FiniteDimensional ℝ E] {f:X n→ℝ} (h:Ts f) (g:E→X n) (l:E→ₗ[ℝ]X n) (c) (e:∀x,g x=l x+c) (r:X n→E) (rc:Continuous r) (ri:∀x,r (g x)=x):
 Ts (fun x=>f (g x)) ∧ ∀x v,fderiv ℝ (fun x=>f (g x)) x v=fderiv ℝ f (g x) (l v):=by
  obtain rfl:g=fun x=>l.toContinuousLinearMap x+c:=funext e
  --> ⊢ (Ts fun x => f ((fun x => (LinearMap.toContinuousLinearMap l) x + c) x)) ∧ ∀ (x v : E), (fderiv ℝ (fun x => f ((fun x => (LinearMap.toContinuousLinearMap l) x + c) x)) x) v = (fderiv ℝ f ((fun x => (LinearMap.toContinuousLinearMap l) x + c) x)) (l v)
  refine ⟨⟨h.1.comp (l.toContinuousLinearMap.contDiff.add contDiff_const),h.2.comp_isClosedEmbedding (Function.LeftInverse.isClosedEmbedding ri rc (by fun_prop))⟩,fun x v=>?_⟩
  --> x v : E
  exact congrArg (· v) ((h.d _).comp x (l.toContinuousLinearMap.hasFDerivAt.add_const c)).fderiv
macro "ii" i:term:tactic=>`(tactic|(intros;funext j;refine Fin.succAboveCases $i ?_ (fun k=>?_) j <;> simp only [ins,Pi.add_apply,Pi.smul_apply,Fin.insertNth_apply_same,Fin.insertNth_apply_succAbove,LinearMap.coe_mk,AddHom.coe_mk] <;> simp [Pi.single_apply]))
lemma sy {f:X (n+1)→ℝ} (h:Ts f) (i z):Ts (fun y=>f (ins i y z)) ∧ ∀y v,fderiv ℝ (fun y=>f (ins i y z)) y v=fderiv ℝ f (ins i y z) (Pi.single i v):=
  aff h (fun y=>ins i y z) (LinearMap.single ℝ (fun _=>Space) i) (ins i 0 z) (by ii i) (· i) (by fun_prop) (by simp [ins])
lemma sz {f:X (n+1)→ℝ} (h:Ts f) (i y):Ts (fun z=>f (ins i y z)) ∧ ∀z v,fderiv ℝ (fun z=>f (ins i y z)) z v=fderiv ℝ f (ins i y z) (ins i 0 v):=
  aff h (ins i y) ⟨⟨ins i 0,by ii i⟩,by ii i⟩ (ins i y 0) (by ii i) (fun x j=>x (i.succAbove j)) (by fun_prop) (by simp [ins])
lemma isg (i:Fin (n+1)) (j v):ins i 0 (Pi.single j v)=Pi.single (i.succAbove j) v:=by ii i
@[simp] lemma i1 (i:Fin (n+1)) (y z):ins i y z i=y:=by simp [ins]
@[simp] lemma i2 (i:Fin (n+1)) (y z j):ins i y z (i.succAbove j)=z j:=by simp [ins]
lemma i3 (y) (z:X n) (j:Fin n):ins (Fin.last n) y z j.castSucc=z j:=by simpa using i2 (Fin.last n) y z j
def K (f:X n→ℝ) (i:Fin n):=∑k,∫x,fderiv ℝ f x (Pi.single i (ee k))^2/2
lemma K0 (f:X n→ℝ) (i):0≤K f i:=by unfold K;/-> ⊢ 0 ≤ ∑ k, ∫ (x : X n), (fderiv ℝ f x) (Pi.single i (ee k)) ^ 2 / 2 -/ positivity
lemma hK {f:X n→ℝ} (h:Ts f) (i):HI (fun x=>∑k,fderiv ℝ f x (Pi.single i (ee k))^2/2) (K f i):=HI.sum _ fun k _=>hi (h.di _)
variable {f:X (n+1)→ℝ}
lemma Ky (h:Ts f) (i):HI (fun z=>T fun y=>f (ins i y z)) (K f i):=(fub i (hK h i)).1.eq fun z=>by
  --> ⊢ ∫ (y : Space), ∑ k, (fderiv ℝ f (ins i y z)) (Pi.single i (ee k)) ^ 2 / 2 = T fun y => f (ins i y z)
  rw [←(hT (sy h i z).1).2];/-> ⊢ … = ∫ (x : Space), (fun x => ∑ k, (fderiv ℝ (fun y => f (ins i y z)) x) (ee k) ^ 2 / 2) x -/ simp only [(sy h i z).2]
lemma Kz (h:Ts f) (j:Fin n):HI (fun y=>K (fun z=>f (ins (Fin.last n) y z)) j) (K f j.castSucc):=(fub (Fin.last n) (hK h _)).2.eq fun y=>by
  --> ⊢ ∫ (z : X n), ∑ k, (fderiv ℝ f (ins (Fin.last n) y z)) (Pi.single j.castSucc (ee k)) ^ 2 / 2 = K (fun z => f (ins (Fin.last n) y z)) j
  rw [←(hK (sz h _ y).1 j).2];/-> ⊢ … = ∫ (x : X n), (fun x => ∑ k, (fderiv ℝ (fun z => f (ins (Fin.last n) y z)) x) (Pi.single j (ee k)) ^ 2 / 2) x -/ simp only [(sz h _ y).2,isg,Fin.succAbove_last]
lemma lift (h:Ts f) (i) (c:X (n+1)→Space) (m:Measurable c) (d:X n→Space) (e:∀y z,c (ins i y z)=d z):Integrable fun x=>f x^2/‖x i-c x‖:=by
  have p:=(volume_preserving_piFinSuccAbove (fun _=>Space) i).symm
  --> p : MeasurePreserving (⇑(MeasurableEquiv.piFinSuccAbove (fun x => Space) i).symm) volume volume
  have fc:=h.c
  --> fc : Continuous f
  have M:Measurable fun x=>f x^2/‖x i-c x‖:=by fun_prop
  have M:AEStronglyMeasurable (fun p:Space×X n=>f (ins i p.1 p.2)^2/‖ins i p.1 p.2 i-c (ins i p.1 p.2)‖) (volume.prod volume):=(M.comp p.measurable).aestronglyMeasurable
  refine (p.integrable_comp_emb (MeasurableEquiv.measurableEmbedding _)).1 ((integrable_prod_iff' M).2 ⟨.of_forall fun z=>?_,?_⟩)
  --> z : X n
  --> ⊢ Integrable (fun x => f (ins i (x, z).1 (x, z).2) ^ 2 / ‖ins i (x, z).1 (x, z).2 i - c (ins i (x, z).1 (x, z).2)‖) volume
  · simpa only [i1,e] using (hU (sy h i z).1 (d z)).1
  --> ⊢ Integrable (fun y => ∫ (x : Space), ‖f (ins i (x, y).1 (x, y).2) ^ 2 / ‖ins i (x, y).1 (x, y).2 i - c (ins i (x, y).1 (x, y).2)‖‖) volume
  refine ((Ky h i).add ((fub i (hi h.i)).1.mul (1/2))).1.mono' M.prod_swap.norm.integral_prod_right' (.of_forall fun z=>?_)
  --> z : X n
  --> ⊢ ‖∫ (x : Space), ‖f (ins i (x, z).1 (x, z).2) ^ 2 / ‖ins i (x, z).1 (x, z).2 i - c (ins i (x, z).1 (x, z).2)‖‖‖ ≤ (T fun y => f (ins i y z)) + 1 / 2 * ∫ (y : Space), f (ins i y z) ^ 2
  rw [Real.norm_of_nonneg (by positivity)]
  --> ⊢ ∫ (x : Space), ‖f (ins i (x, z).1 (x, z).2) ^ 2 / ‖ins i (x, z).1 (x, z).2 i - c (ins i (x, z).1 (x, z).2)‖‖ ≤ (T fun y => f (ins i y z)) + 1 / 2 * ∫ (y : Space), f (ins i y z) ^ 2
  simpa [e,U] using one (sy h i z).1 (d z) 1
def P (f:X n→ℝ) (i j:Fin n):=∫x,f x^2/‖x i-x j‖
def V (f:X n→ℝ) (i:Fin n):=∫x,Vn (x i)*f x^2
lemma P0 (f:X n→ℝ) (i j):0≤P f i j:=by unfold P;/-> ⊢ 0 ≤ ∫ (x : X n), f x ^ 2 / ‖x i - x j‖ -/ positivity
lemma V0 (f:X n→ℝ) (i):0≤V f i:=by simp only [V,Vne];/-> ⊢ 0 ≤ ∫ (x : X n), (4 / ‖x i - c0‖ + 3 / ‖x i - c1‖ + 3 / ‖x i - c2‖ + 1 / ‖x i - c3‖ + 1 / ‖x i - c4‖) * f x ^ 2 -/ positivity
lemma hP (h:Ts f) {i j} (u:j≠i):HI (fun x=>f x^2/‖x i-x j‖) (P f i j):=by
  obtain ⟨k,rfl⟩:=Fin.exists_succAbove_eq u
  --> k : Fin n;  u : i.succAbove k ≠ i
  --> ⊢ HI (fun x => f x ^ 2 / ‖x i - x (i.succAbove k)‖) (P f i (i.succAbove k))
  exact hi (lift h i (· (i.succAbove k)) (by fun_prop) (· k) (by simp))
lemma hV (h:Ts f) (i):HI (fun x=>Vn (x i)*f x^2) (V f i):=by
  have I(c:Space):=hi (lift h i (fun _=>c) (by fun_prop) (fun _=>c) (by simp))
  --> I : ∀ (c : Space), HI (fun x => f x ^ 2 / ‖x i - c‖) (∫ (x : X (n + 1)), f x ^ 2 / ‖x i - c‖)
  exact hi (HI.eq (g:=fun x=>Vn (x i)*f x^2) ((((((I c0).mul 4).add ((I c1).mul 3)).add ((I c2).mul 3)).add (I c3)).add (I c4)) fun x=>by rw [Vne];ring).1
lemma Py (h:Ts f) (i j):HI (fun z=>U (fun y=>f (ins i y z)) (z j)) (P f i (i.succAbove j)):=(fub i (hP h (i.succAbove_ne j))).1.eq fun z=>by simp [U]
lemma Vy (h:Ts f) (i):HI (fun z=>UN (fun y=>f (ins i y z))) (V f i):=(fub i (hV h i)).1.eq fun z=>by simpa using (hN (sy h i z).1).2
lemma Vle (h:Ts f) (i):V f i≤K f i+10.86*∫x,f x^2:=(Vy h i).le ((Ky h i).add ((fub i (hi h.i)).1.mul _)) (.of_forall fun z=>nuc (sy h i z).1)
lemma Ple (h:Ts f) {i j} (u:j≠i) (a:ℝ):a*P f i j≤K f i+a^2/2*∫x,f x^2:=by
  obtain ⟨k,rfl⟩:=Fin.exists_succAbove_eq u
  --> k : Fin n;  u : i.succAbove k ≠ i
  --> ⊢ a * P f i (i.succAbove k) ≤ K f i + a ^ 2 / 2 * ∫ (x : X (n + 1)), f x ^ 2
  exact ((Py h i k).mul a).le ((Ky h i).add ((fub i (hi h.i)).1.mul _)) (.of_forall fun z=>one (sy h i z).1 _ a)
lemma pair (h:Ts f) (i) {j k:Fin n} (u:k≠j):6*(P f i (i.succAbove j)+P f i (i.succAbove k))≤K f i+36*0.533*(∫x,f x^2)+6*1.1545*P f (i.succAbove j) (i.succAbove k):=by
  refine (((Py h i j).add (Py h i k)).mul 6).le (((Ky h i).add ((fub i (hi h.i)).1.mul _)).add ((fub i (hP h (by simpa using u))).1.mul _)) ?_
  --> ⊢ ∀ᵐ (x : X n), 6 * (U (fun y => f (ins i y x)) (x j) + U (fun y => f (ins i y x)) (x k)) ≤ ((T fun y => f (ins i y x)) + 36 * 0.533 * ∫ (y : Space), f (ins i y x) ^ 2) + 6 * 1.1545 * ∫ (y : Space), f (ins i y x) ^ 2 / ‖ins i y x (i.succAbove j) - ins i y x (i.succAbove k)‖
  filter_upwards [hyp (E:=X n) ((EuclideanSpace.projₗ (0:Fin 3)).comp ((LinearMap.proj j:X n→ₗ[ℝ]Space)-LinearMap.proj k)) (Pi.single j (ee 0)) (by simp [u])] with z w
  --> z : X n;  w : (EuclideanSpace.projₗ 0 ∘ₗ (LinearMap.proj j - LinearMap.proj k)) z ≠ 0
  --> ⊢ 6 * (U (fun y => f (ins i y z)) (z j) + U (fun y => f (ins i y z)) (z k)) ≤ ((T fun y => f (ins i y z)) + 36 * 0.533 * ∫ (y : Space), f (ins i y z) ^ 2) + 6 * 1.1545 * ∫ (y : Space), f (ins i y z) ^ 2 / ‖ins i y z (i.succAbove j) - ins i y z (i.succAbove k)‖
  have ne:z j≠z k:=fun e=>w (by simp [e])
  have p:=np ne
  --> p : 0 < ‖z j - z k‖
  have:=good (6*‖z j-z k‖) (by positivity) _ (sy h i z).1 _ _ ne
  --> this : 6 * ‖z j - z k‖ * ((U (fun y => f (ins i y z)) (z j) + U (fun y => f (ins i y z)) (z k)) / ‖z j - z k‖) ≤ (T fun y => f (ins i y z)) + (0.533 * (6 * ‖z j - z k‖) ^ 2 + 1.1545 * (6 * ‖z j - z k‖)) * ((∫ (x : Space), f (ins i x z) ^ 2) / ‖z j - z k‖ ^ 2)
  simp only [i2,integral_div]
  --> ⊢ … ≤ … + 6 * 1.1545 * ((∫ (y : Space), f (ins i y z) ^ 2) / ‖z j - z k‖)
  refine le_trans (le_of_eq ?_) (this.trans_eq ?_) <;> field_simp <;> ring
end
def RR (f:X 12→ℝ):=∑i,∑j∈Finset.Iio i,P f i j
def HH (f:X 12→ℝ):=∑i,K f i+RR f+(-1)*∑i,V f i+nuclearRepulsion nuclei*∫x,f x^2
abbrev M:=molecule 12 6 nuclei
notation "la" => Fin.last 12
lemma ts {n} {S:Particles n} {f} (h:S.IsState f):Ts f:=⟨h.1,h.2.1⟩
lemma en {f} (h:Ts f):M.energy f=HH f:=by
  refine (((((HI.sum .univ fun i _=>hK h i).add (HI.sum .univ fun i _=>HI.sum (Finset.Iio i) fun j u=>hP h (Finset.mem_Iio.1 u).ne)).add ((HI.sum .univ fun i _=>hV h i).mul (-1))).add ((hi h.i).mul (nuclearRepulsion nuclei))).eq fun x=>?_).2
  --> x : X 12
  --> ⊢ ∑ i, ∑ k, (fderiv ℝ f x) (Pi.single i (ee k)) ^ 2 / 2 + ∑ i, ∑ i_1 < i, f x ^ 2 / ‖x i - x i_1‖ + -1 * ∑ i, Vn (x i) * f x ^ 2 + nuclearRepulsion nuclei * f x ^ 2 = kinetic M.mass f x + M.potential x * f x ^ 2
  simp only [M,molecule,kinetic,coulomb,Vn,ee,mul_one,add_mul,sub_mul,Finset.sum_sub_distrib,Finset.sum_mul,one_div_mul_eq_div];ring
def R3 (f:X 13→ℝ):=∑i:Fin 12,∑j∈Finset.Iio i,P f i.castSucc j.castSucc
def H3 (f:X 13→ℝ):=∑i:Fin 12,K f i.castSucc+R3 f+(-1)*∑i:Fin 12,V f i.castSucc+nuclearRepulsion nuclei*∫x,f x^2
lemma cne {i j:Fin 12} (u:j∈Finset.Iio i):j.castSucc≠i.castSucc:=by simpa using (Finset.mem_Iio.1 u).ne
lemma h3 {f:X 13→ℝ} (h:Ts f):HI (fun y=>HH fun z=>f (ins la y z)) (H3 f):=by
  refine (((HI.sum .univ fun i _=>Kz h i).add (HI.sum .univ fun i _=>HI.sum (Finset.Iio i) fun j u=>?_)).add ((HI.sum .univ fun i _=>?_).mul (-1))).add ((fub la (hi h.i)).2.mul _)
  --> i : Fin 12;  x✝ : i ∈ Finset.univ;  j : Fin 12;  u : j ∈ Finset.Iio i
  --> ⊢ HI (fun y => P (fun z => f (ins la y z)) i j) (P f i.castSucc j.castSucc)
  · exact (fub la (hP h (cne u))).2.eq fun y=>by simp only [P,i3]
  --> i : Fin 12;  x✝ : i ∈ Finset.univ  ⊢ HI (fun y => V (fun z => f (ins la y z)) i) (V f i.castSucc)
  · exact (fub la (hV h _)).2.eq fun y=>by simp only [V,i3]
lemma pot (m q:Fin 13→ℝ) (l) (a:∀i:Fin 12,q i.castSucc= -1) (b:q la=1) (x):(moving 13 m q l [] nuclei).potential x=
 (∑i:Fin 12,∑j∈Finset.Iio i,1/‖x i.castSucc-x j.castSucc‖)-(∑i:Fin 12,Vn (x i.castSucc))+nuclearRepulsion nuclei+Vn (x la)-∑i:Fin 12,1/‖x la-x i.castSucc‖:=by
  have e:Finset.Iio la=Finset.univ.map Fin.castSuccEmb:=by decide
  simp only [moving]
  --> ⊢ ∑ i, (∑ j < i, q i * q j / ‖x i - x j‖ + (List.map (fun n => q i * n.1 / ‖x i - n.2‖) nuclei).sum) + nuclearRepulsion nuclei = …
  rw [Fin.sum_univ_castSucc]
  --> ⊢ ∑ i, (∑ j < i.castSucc, q i.castSucc * q j / ‖x i.castSucc - x j‖ + (List.map (fun n => q i.castSucc * n.1 / ‖x i.castSucc - n.2‖) nuclei).sum) + (∑ j < la, q la * q j / ‖x la - x j‖ + (List.map (fun n => q la * n.1 / ‖x la - n.2‖) nuclei).sum) + nuclearRepulsion nuclei = …
  simp only [e,←Fin.map_castSuccEmb_Iio,Finset.sum_map,Fin.castSuccEmb_apply,mul_div_assoc,List.sum_map_mul_left]
  --> ⊢ ∑ x_1, (∑ x_2 < x_1, q x_1.castSucc * (q x_2.castSucc / ‖x x_1.castSucc - x x_2.castSucc‖) + q x_1.castSucc * (List.map (fun b => b.1 / ‖x x_1.castSucc - b.2‖) nuclei).sum) + (∑ x_1, q la * (q x_1.castSucc / ‖x la - x x_1.castSucc‖) + q la * (List.map (fun b => b.1 / ‖x la - b.2‖) nuclei).sum) + nuclearRepulsion nuclei = …
  simp only [a,b,Vn,neg_mul,one_mul,neg_div,neg_neg,Finset.sum_add_distrib,Finset.sum_neg_distrib];/-> ⊢ ∑ x_1, ∑ x_2 < x_1, 1 / ‖x x_1.castSucc - x x_2.castSucc‖ + -∑ x_1, … + (-∑ x_1, 1 / ‖x la - x x_1.castSucc‖ + …) + nuclearRepulsion nuclei = … - ∑ i, (List.map (fun n => n.1 / ‖x i.castSucc - n.2‖) nuclei).sum + nuclearRepulsion nuclei + (List.map (fun b => b.1 / ‖x la - b.2‖) nuclei).sum - ∑ i, 1 / ‖x la - x i.castSucc‖ -/ ring
lemma en3 {f} (h:Ts f):particles.energy f=H3 f+K f la+V f la+(-1)*∑i:Fin 12,P f la i.castSucc:=by
  refine ((((((((HI.sum .univ fun (i:Fin 12) _=>hK h i.castSucc).add (HI.sum .univ fun (i:Fin 12) _=>HI.sum (Finset.Iio i) fun j u=>hP h (cne u))).add ((HI.sum .univ fun (i:Fin 12) _=>hV h i.castSucc).mul (-1))).add ((hi h.i).mul (nuclearRepulsion nuclei))).add (hK h la)).add (hV h la)).add ((HI.sum .univ fun (i:Fin 12) _=>hP h (Fin.castSucc_lt_last i).ne).mul (-1))).eq fun x=>?_).2
  --> x : X 13
  --> ⊢ ∑ i, ∑ k, (fderiv ℝ f x) (Pi.single i.castSucc (ee k)) ^ 2 / 2 + ∑ i, ∑ i_1 < i, f x ^ 2 / ‖x i.castSucc - x i_1.castSucc‖ + -1 * ∑ i, Vn (x i.castSucc) * f x ^ 2 + nuclearRepulsion nuclei * f x ^ 2 + ∑ k, (fderiv ℝ f x) (Pi.single la (ee k)) ^ 2 / 2 + Vn (x la) * f x ^ 2 + -1 * ∑ i, f x ^ 2 / ‖x la - x i.castSucc‖ = kinetic particles.mass f x + particles.potential x * f x ^ 2
  have m(i):particles.mass i=1:=by fin_cases i <;> rfl
  simp only [kinetic,m]
  --> ⊢ … = ∑ x_1, ∑ x_2, (fderiv ℝ f x) (Pi.single x_1 (EuclideanSpace.single x_2 1)) ^ 2 / (2 * 1) + particles.potential x * f x ^ 2
  rw [Fin.sum_univ_castSucc (n:=12),particles,pot _ _ _ (fun i=>by fin_cases i <;> rfl) rfl]
  --> ⊢ … = ∑ i, ∑ x_1, (fderiv ℝ f x) (Pi.single i.castSucc (EuclideanSpace.single x_1 1)) ^ 2 / (2 * 1) + ∑ x_1, (fderiv ℝ f x) (Pi.single la (EuclideanSpace.single x_1 1)) ^ 2 / (2 * 1) + (∑ i, ∑ j < i, 1 / ‖x i.castSucc - x j.castSucc‖ - ∑ i, Vn (x i.castSucc) + nuclearRepulsion nuclei + Vn (x la) - ∑ i, 1 / ‖x la - x i.castSucc‖) * f x ^ 2
  simp only [ee,mul_one,add_mul,sub_mul,Finset.sum_mul,one_div_mul_eq_div];ring
lemma ps (a:Fin 12→ℝ):∑i,∑j∈Finset.Iio i,(a i+a j)=11*∑i,a i:=by
  have e(i:Fin 12):Finset.Iio i=Finset.univ.filter (fun j=>j < i):=by ext;/-> ⊢ a✝ ∈ Finset.Iio i ↔ a✝ ∈ {j | j < i} -/ simp
  simp only [e,Finset.sum_filter,Fin.sum_univ_succ,Fin.sum_univ_zero]
  simp;ring
lemma pc (c:ℝ):∑i:Fin 12,∑_j∈Finset.Iio i,c=66*c:=by
  have:=ps fun _=>c/2
  rw [add_halves] at this;rw [this];simp;ring
lemma s12 (c:ℝ):∑_i:Fin 12,c=12*c:=by simp
lemma low {f} (h:M.IsState f):M.groundEnergy≤HH f:=by
  refine csInf_le ⟨nuclearRepulsion nuclei-200,?_⟩ ⟨f,h,en (ts h)⟩
  --> ⊢ nuclearRepulsion nuclei - 200 ∈ lowerBounds (M.energy '' {ψ | M.IsState ψ})
  rintro _ ⟨g,k,rfl⟩
  --> g : (Fin 12 → Space) → ℝ;  k : g ∈ {ψ | M.IsState ψ}  ⊢ nuclearRepulsion nuclei - 200 ≤ M.energy g
  have a:=Finset.sum_le_sum (s:=.univ) fun (i:Fin 12) _=>Vle (ts k) i
  --> a : ∑ i, V g i ≤ ∑ i, (K g i + 10.86 * ∫ (x : X (11 + 1)), g x ^ 2)
  have b:0≤RR g:=by unfold RR P;/-> ⊢ 0 ≤ ∑ i, ∑ j < i, ∫ (x : X 12), g x ^ 2 / ‖x i - x j‖ -/ positivity
  rw [Finset.sum_add_distrib,s12,k.2.2.2] at a
  --> a : ∑ i, V g i ≤ ∑ x, K g x + 12 * (10.86 * 1)
  rw [en (ts k),HH,k.2.2.2];/-> ⊢ nuclearRepulsion nuclei - 200 ≤ ∑ i, K g i + RR g + -1 * ∑ i, V g i + nuclearRepulsion nuclei * 1 -/ linarith
lemma hm {f} (h:Ts f) (c:ℝ):HH (fun x=>c*f x)=c^2*HH f:=by
  simp only [HH,RR,K,P,V,h.dm,mul_pow,mul_div_assoc,mul_left_comm (Vn _),integral_const_mul,←Finset.mul_sum];ring
lemma low' {f:X 12→ℝ} (h:Ts f) (p:Pauli 6 f):M.groundEnergy*(∫x,f x^2)≤HH f:=by
  by_cases z:∀x,f x=0
  --> z : ∀ (x : X 12), f x = 0
  · obtain rfl:f=fun _=>0:=funext z
    --> h : Ts fun x => 0;  p : Pauli 6 fun x => 0;  z : ∀ (x : X 12), (fun x => 0) x = 0
    --> ⊢ M.groundEnergy * ∫ (x : X 12), (fun x => 0) x ^ 2 ≤ HH fun x => 0
    simp [HH,RR,K,P,V]
  --> z : ¬∀ (x : X 12), f x = 0
  obtain ⟨x,n⟩:=not_forall.1 z
  --> x : X 12;  n : ¬f x = 0
  have q:0<∫x,f x^2 := (h.c.pow 2).integral_pos_of_hasCompactSupport_nonneg_nonzero h.s (fun x=>sq_nonneg _) (pow_ne_zero 2 n)
  obtain ⟨a,ha⟩:∃a:ℝ,a^2=(∫x,f x^2)⁻¹:=⟨_,Real.sq_sqrt (by positivity)⟩
  have:=low (f:=fun x=>a*f x) ⟨(h.mul a).1,(h.mul a).2,fun i j u v x=>by simp only [p i j u v x,mul_neg],by simp only [mul_pow,integral_const_mul,ha,inv_mul_cancel₀ q.ne']⟩
  --> this : M.groundEnergy ≤ HH fun x => a * f x
  rwa [hm h,ha,le_inv_mul_iff₀' q] at this
lemma bump:∃b:Space→ℝ,Ts b ∧ ∀x,‖x‖≤20→b x=1:=by
  let b:ContDiffBump (0:Space):=⟨20,21,by norm_num,by norm_num⟩
  exact ⟨b,⟨b.contDiff,b.hasCompactSupport⟩,fun x h=>b.one_of_mem_closedBall (by simpa using h)⟩
lemma ex {e:ℝ} (he:0<e):∃f,M.IsState f ∧ ∑i,K f i≤e:=by
  obtain ⟨b,h,o⟩:=bump
  --> b : Space → ℝ;  h : Ts b;  o : ∀ (x : Space), ‖x‖ ≤ 20 → b x = 1
  let f(x:X 12):=(Matrix.vandermonde fun i=>x i 0).det*∏i,b (x i)
  have t:Ts f:=by
    constructor
    --> ⊢ ContDiff ℝ (↑⊤) f
    · refine ContDiff.mul ?_ (contDiff_prod fun i _=>h.1.comp (by fun_prop))
      --> ⊢ ContDiff ℝ ↑⊤ fun x => (Matrix.vandermonde fun i => (x i).ofLp 0).det
      simp only [Matrix.det_vandermonde]
      --> ⊢ ContDiff ℝ ↑⊤ fun x => ∏ i, ∏ j > i, ((x j).ofLp 0 - (x i).ofLp 0)
      exact contDiff_prod fun i _=>contDiff_prod fun j _=>by fun_prop
    --> ⊢ HasCompactSupport f
    · refine HasCompactSupport.intro (isCompact_univ_pi fun _:Fin 12=>h.2) fun x u=>?_
      --> x : X 12;  u : x ∉ Set.univ.pi fun x => tsupport b  ⊢ f x = 0
      obtain ⟨i,u⟩:=not_forall.1 (mt Set.mem_univ_pi.2 u)
      --> i : Fin 12;  u : x i ∉ tsupport b
      exact mul_eq_zero_of_right _ (Finset.prod_eq_zero (Finset.mem_univ i) (image_eq_zero_of_notMem_tsupport u))
  have p(i j:Fin 12) (u:i≠j) (x:X 12):f (x∘Equiv.swap i j)= -f x:=by
    have:=Matrix.det_permute (Equiv.swap i j) (Matrix.vandermonde fun i=>x i 0)
    --> this : ((Matrix.vandermonde fun i => (x i).ofLp 0).submatrix (⇑(Equiv.swap i j)) id).det = ↑↑(Equiv.Perm.sign (Equiv.swap i j)) * (Matrix.vandermonde fun i => (x i).ofLp 0).det
    refine (congrArg₂ (·*·) this (Equiv.prod_comp (Equiv.swap i j) fun i=>b (x i))).trans ?_
    --> ⊢ ↑↑(Equiv.Perm.sign (Equiv.swap i j)) * (Matrix.vandermonde fun i => (x i).ofLp 0).det * ∏ i, b (x i) = -f x
    simp [f,u]
  obtain ⟨g,t,⟨a,c,r⟩,n,k⟩:=small (E:=X 12) (fun p:Fin 12×Fin 3=>Pi.single p.1 (ee p.2)) t (fun i=>EuclideanSpace.single 0 (i.val:ℝ)) (mul_ne_zero (Matrix.det_vandermonde_ne_zero_iff.2 fun i j u=>by simpa [Fin.ext_iff] using u) (Finset.prod_ne_zero_iff.2 fun i _=>by rw [o _ (by simp <;> omega)];simp)) he
  --> g : X 12 → ℝ;  t : Ts g;  a c : ℝ;  r : g = fun x => a * f (c • x);  n : ∫ (x : X 12), g x ^ 2 = 1
  --> k : ∑ i, ∫ (x : X 12), (fderiv ℝ g x) (Pi.single i.1 (ee i.2)) ^ 2 / 2 ≤ e
  rw [Fintype.sum_prod_type] at k
  --> k : ∑ x, ∑ y, ∫ (x_1 : X 12), (fderiv ℝ g x_1) (Pi.single (x, y).1 (ee (x, y).2)) ^ 2 / 2 ≤ e
  refine ⟨g,⟨t.1,t.2,fun i j u _ x=>?_,n⟩,k⟩
  --> i j : Fin 12;  u : i ≠ j;  x✝ : ↑i < 6 ↔ ↑j < 6;  x : Fin 12 → Space
  --> ⊢ g (x ∘ ⇑(Equiv.swap i j)) = -g x
  rw [r];/-> ⊢ (fun x => a * f (c • x)) (x ∘ ⇑(Equiv.swap i j)) = -(fun x => a * f (c • x)) x -/ exact (congrArg (a*·) (p i j u (c•x))).trans (mul_neg _ _)
lemma e0:M.groundEnergy≤nuclearRepulsion nuclei:=by
  refine le_of_forall_pos_le_add fun e he=>?_
  --> e : ℝ;  he : 0 < e  ⊢ M.groundEnergy ≤ nuclearRepulsion nuclei + e
  obtain ⟨a,a0,l⟩:=exists_between (lt_min one_pos (by positivity:0<e/200))
  --> a : ℝ;  a0 : 0 < a;  l : a < min 1 (e / 200)
  rw [lt_min_iff] at l
  --> l : a < 1 ∧ a < e / 200
  obtain ⟨f,h,k⟩:=ex (pow_pos a0 2)
  --> f : (Fin 12 → Space) → ℝ;  h : M.IsState f;  k : ∑ i, K f i ≤ a ^ 2
  have r:RR f≤66*(2*a):=by
    rw [←pc]
    --> ⊢ RR f ≤ ∑ i, ∑ _j < i, 2 * a
    refine Finset.sum_le_sum fun i w=>Finset.sum_le_sum fun j u=>le_of_mul_le_mul_left ?_ a0
    --> i : Fin 12;  w : i ∈ Finset.univ;  j : Fin 12;  u : j ∈ Finset.Iio i  ⊢ a * P f i j ≤ a * (2 * a)
    have:=Ple (ts h) (Finset.mem_Iio.1 u).ne a
    --> this : a * P f i j ≤ K f i + a ^ 2 / 2 * ∫ (x : X (11 + 1)), f x ^ 2
    rw [h.2.2.2] at this
    --> this : a * P f i j ≤ K f i + a ^ 2 / 2 * 1
    linarith [Finset.single_le_sum (fun i _=>K0 f i) w,sq_nonneg a]
  have:=low h
  --> this : M.groundEnergy ≤ HH f
  rw [HH,h.2.2.2] at this
  --> this : M.groundEnergy ≤ ∑ i, K f i + RR f + -1 * ∑ i, V f i + nuclearRepulsion nuclei * 1
  nlinarith [Finset.sum_nonneg (s:=.univ) fun i _=>V0 f i,l.1,l.2]
def lb:Fin 13→ℕ:=![0,0,0,0,0,0,1,1,1,1,1,1,2]
lemma lb1:∀i j:Fin 12,lb i.castSucc=lb j.castSucc ↔ (i.val<6↔j.val<6):=by decide
lemma lb2:∀i j,i≠j→lb i=lb j→i≠la:=by decide
lemma sw (i j k:Fin 12):Equiv.swap i.castSucc j.castSucc k.castSucc=(Equiv.swap i j k).castSucc:=(Fin.castSucc_injective _).swap_apply _ _ _
lemma up {f} (h:particles.IsState f):M.groundEnergy-32.8657≤particles.energy f:=by
  have t:=ts h
  --> t : Ts f
  have A:=((fub la (hi t.i)).2.mul M.groundEnergy).le (h3 t) (.of_forall fun y=>low' (sz t la y).1 fun i j u v z=>by
    --> y : Space;  i j : Fin 12;  u : i ≠ j;  v : ↑i < 6 ↔ ↑j < 6;  z : Fin 12 → Space
    --> ⊢ f (ins la y (z ∘ ⇑(Equiv.swap i j))) = -f (ins la y z)
    have:=h.2.2.1 i.castSucc j.castSucc (by simpa using u) ((lb1 i j).2 v) (ins la y z)
    --> this : f (ins la y z ∘ ⇑(Equiv.swap i.castSucc j.castSucc)) = if ![0, 0, 0, 0, 0, 0, 1, 1, 1, 1, 1, 1, 2] i.castSucc ∈ [] then f (ins la y z) else -f (ins la y z)
    rw [if_neg List.not_mem_nil] at this
    --> this : f (ins la y z ∘ ⇑(Equiv.swap i.castSucc j.castSucc)) = -f (ins la y z)
    refine (congrArg f (funext fun k=>?_)).trans this
    --> k : Fin 13
    --> ⊢ ins la y (z ∘ ⇑(Equiv.swap i j)) k = (ins la y z ∘ ⇑(Equiv.swap i.castSucc j.castSucc)) k
    refine Fin.lastCases ?_ (fun k=>?_) k
    --> ⊢ ins la y (z ∘ ⇑(Equiv.swap i j)) la = (ins la y z ∘ ⇑(Equiv.swap i.castSucc j.castSucc)) la
    · simp only [Function.comp,Equiv.swap_apply_of_ne_of_ne (Fin.castSucc_lt_last i).ne' (Fin.castSucc_lt_last j).ne',i1]
    --> k : Fin 12
    --> ⊢ ins la y (z ∘ ⇑(Equiv.swap i j)) k.castSucc = (ins la y z ∘ ⇑(Equiv.swap i.castSucc j.castSucc)) k.castSucc
    · simp only [Function.comp,sw,i3])
  --> A : M.groundEnergy * ∫ (x : X (12 + 1)), f x ^ 2 ≤ H3 f
  have B:=Finset.sum_le_sum (s:=.univ) fun (i:Fin 12) _=>Vle t i.castSucc
  --> B : ∑ i, V f i.castSucc ≤ ∑ i, (K f i.castSucc + 10.86 * ∫ (x : X (12 + 1)), f x ^ 2)
  rw [Finset.sum_add_distrib,s12] at B
  --> B : ∑ i, V f i.castSucc ≤ ∑ x, K f x.castSucc + 12 * (10.86 * ∫ (x : X (12 + 1)), f x ^ 2)
  have C:6*(11*∑i:Fin 12,P f la i.castSucc)≤66*(K f la+36*0.533*∫x,f x^2)+6*1.1545*R3 f:=by
    rw [←ps,←pc,R3]
    --> ⊢ 6 * ∑ i, ∑ j < i, (P f la i.castSucc + P f la j.castSucc) ≤ ∑ i, ∑ _j < i, … + 6 * 1.1545 * ∑ i, ∑ j < i, P f i.castSucc j.castSucc
    simp only [Finset.mul_sum,←Finset.sum_add_distrib]
    --> ⊢ ∑ x, ∑ i < x, 6 * (P f la x.castSucc + P f la i.castSucc) ≤ ∑ x, ∑ x_1 < x, (… + 6 * 1.1545 * P f x.castSucc x_1.castSucc)
    exact Finset.sum_le_sum fun i _=>Finset.sum_le_sum fun j u=>by simpa only [Fin.succAbove_last] using pair t la (Finset.mem_Iio.1 u).ne
  rw [en3 t]
  --> ⊢ M.groundEnergy - 32.8657 ≤ H3 f + K f la + V f la + -1 * ∑ i, P f la i.castSucc
  unfold H3 at *
  --> A : … ≤ ∑ i, K f i.castSucc + R3 f + -1 * ∑ i, V f i.castSucc + nuclearRepulsion nuclei * ∫ (x : X 13), f x ^ 2
  --> ⊢ M.groundEnergy - 32.8657 ≤ (∑ i, K f i.castSucc + R3 f + -1 * ∑ i, V f i.castSucc + nuclearRepulsion nuclei * ∫ (x : X 13), f x ^ 2) + K f la + V f la + -1 * ∑ i, P f la i.castSucc
  rw [h.2.2.2] at A B C ⊢
  --> A : M.groundEnergy * 1 ≤ ∑ i, K f i.castSucc + R3 f + -1 * ∑ i, V f i.castSucc + nuclearRepulsion nuclei * 1
  --> B : ∑ i, V f i.castSucc ≤ ∑ x, K f x.castSucc + 12 * (10.86 * 1)
  --> C : 6 * (11 * ∑ i, P f la i.castSucc) ≤ 66 * (K f la + 36 * 0.533 * 1) + 6 * 1.1545 * R3 f
  --> ⊢ M.groundEnergy - 32.8657 ≤ … + nuclearRepulsion nuclei * 1 + K f la + V f la + -1 * ∑ i, P f la i.castSucc
  linarith [e0,V0 f la]
lemma ext3 {g} (h:M.IsState g) {a:ℝ} (a0:0<a):∃f,particles.IsState f ∧ particles.energy f≤M.energy g+a^2+18*a:=by
  obtain ⟨b0,t0,o⟩:=bump
  --> b0 : Space → ℝ;  t0 : Ts b0;  o : ∀ (x : Space), ‖x‖ ≤ 20 → b0 x = 1
  obtain ⟨b,t,-,n,k⟩:=small ee t0 0 (by rw [o 0 (by simp)];simp) (pow_pos a0 2)
  --> b : Space → ℝ;  t : Ts b;  n : ∫ (x : Space), b x ^ 2 = 1
  --> k : ∑ i, ∫ (x : Space), (fderiv ℝ b x) (ee i) ^ 2 / 2 ≤ a ^ 2
  change T b≤_ at k
  --> k : T b ≤ a ^ 2
  obtain ⟨f,hf⟩:∃f:X 13→ℝ,f=fun x=>b (x la)*g fun i=>x i.castSucc:=⟨_,rfl⟩
  have e(y z):f (ins la y z)=b y*g z:=by simp only [hf,i1,i3]
  have e'(y z):f (ins la y z)=g z*b y:=by rw [e,mul_comm]
  have s:Ts f:=by
    rw [hf]
    --> ⊢ Ts fun x => b (x la) * g fun i => x i.castSucc
    refine ⟨(t.1.comp (by fun_prop)).mul (h.1.comp (by fun_prop)),HasCompactSupport.intro ((IsCompact.prod t.2 h.2.1).image (f:=fun p:Space×X 12=>ins la p.1 p.2) (by unfold ins;fun_prop)) fun x u=>?_⟩
    --> x : X 13;  u : x ∉ (fun p => ins la p.1 p.2) '' tsupport b ×ˢ tsupport g
    --> ⊢ (b (x la) * g fun i => x i.castSucc) = 0
    by_contra v
    --> v : ¬(b (x la) * g fun i => x i.castSucc) = 0  ⊢ False
    refine u ⟨(x la,fun i=>x i.castSucc),⟨subset_tsupport _ (left_ne_zero_of_mul v),subset_tsupport _ (right_ne_zero_of_mul v)⟩,funext fun k=>?_⟩
    --> k : Fin (12 + 1)  ⊢ (fun p => ins la p.1 p.2) (x la, fun i => x i.castSucc) k = x k
    refine Fin.lastCases ?_ (fun k=>?_) k <;> simp only [i1,i3]
  refine ⟨f,⟨s.1,s.2,fun i j u v x=>?_,?_⟩,?_⟩
  --> i j : Fin 13;  u : i ≠ j
  --> v : ![0, 0, 0, 0, 0, 0, 1, 1, 1, 1, 1, 1, 2] i = ![0, 0, 0, 0, 0, 0, 1, 1, 1, 1, 1, 1, 2] j
  --> x : Fin 13 → Space
  --> ⊢ f (x ∘ ⇑(Equiv.swap i j)) = if ![0, 0, 0, 0, 0, 0, 1, 1, 1, 1, 1, 1, 2] i ∈ [] then f x else -f x
  · obtain ⟨i,rfl⟩:=Fin.exists_castSucc_eq.2 (lb2 i j u v)
    --> i : Fin 12;  u : i.castSucc ≠ j
    --> v : ![0, 0, 0, 0, 0, 0, 1, 1, 1, 1, 1, 1, 2] i.castSucc = ![0, 0, 0, 0, 0, 0, 1, 1, 1, 1, 1, 1, 2] j
    --> ⊢ f (x ∘ ⇑(Equiv.swap i.castSucc j)) = if … i.castSucc ∈ [] then f x else -f x
    obtain ⟨j,rfl⟩:=Fin.exists_castSucc_eq.2 (lb2 j _ u.symm v.symm)
    --> j : Fin 12;  u : i.castSucc ≠ j.castSucc
    --> v : ![0, 0, 0, 0, 0, 0, 1, 1, 1, 1, 1, 1, 2] i.castSucc = ![0, 0, 0, 0, 0, 0, 1, 1, 1, 1, 1, 1, 2] j.castSucc
    --> ⊢ f (x ∘ ⇑(Equiv.swap i.castSucc j.castSucc)) = …
    rw [if_neg List.not_mem_nil]
    --> ⊢ f (x ∘ ⇑(Equiv.swap i.castSucc j.castSucc)) = -f x
    simp only [hf,Function.comp,sw,Equiv.swap_apply_of_ne_of_ne (Fin.castSucc_lt_last i).ne' (Fin.castSucc_lt_last j).ne']
    --> ⊢ (b (x la) * g fun i_1 => x ((Equiv.swap i j) i_1).castSucc) = -(b (x la) * g fun i => x i.castSucc)
    exact (congrArg (b (x la)*·) (h.2.2.1 i j (by simpa using u) ((lb1 i j).1 v) fun i=>x i.castSucc)).trans (mul_neg _ _)
  --> ⊢ ∫ (x : Fin 13 → Space), f x ^ 2 = 1
  · rw [←(fub la (hi s.i)).2.2];/-> ⊢ ∫ (x : Space), (fun y => ∫ (z : X 12), f (ins la y z) ^ 2) x = 1 -/ simp only [e,mul_pow,integral_const_mul,h.2.2.2,mul_one,n]
  --> ⊢ particles.energy f ≤ M.energy g + a ^ 2 + 18 * a
  have A:H3 f=HH g:=by rw [←(h3 s).2];/-> ⊢ ∫ (x : Space), (fun y => HH fun z => f (ins la y z)) x = HH g -/ simp only [e,hm (ts h),integral_mul_const,n,one_mul]
  have B:K f la=T b:=by
    rw [←(Ky s la).2];/-> ⊢ ∫ (x : X 12), (fun z => T fun y => f (ins la y z)) x = T b -/ simp only [e',T,t.dm,mul_pow,mul_div_assoc,integral_const_mul,←Finset.mul_sum,integral_mul_const,h.2.2.2,one_mul]
  have C:V f la=UN b:=by
    rw [←(fub la (hV s la)).2.2,←(hN t).2];/-> ⊢ ∫ (x : Space), (fun y => ∫ (z : X 12), Vn (ins la y z la) * f (ins la y z) ^ 2) x = ∫ (x : Space), (fun x => Vn x * b x ^ 2) x -/ simp only [e,i1,mul_pow,integral_const_mul,h.2.2.2,mul_one]
  have D(c):U b c≤1.5*a:=le_of_mul_le_mul_left (by have:=one t c a;rw [n] at this;linarith) a0
  rw [en3 s,en (ts h),A,B,C,UN]
  --> ⊢ HH g + T b + (4 * U b c0 + 3 * U b c1 + 3 * U b c2 + U b c3 + U b c4) + -1 * ∑ i, P f la i.castSucc ≤ HH g + a ^ 2 + 18 * a
  linarith [D c0,D c1,D c2,D c3,D c4,Finset.sum_nonneg (s:=.univ) fun (i:Fin 12) _=>P0 f la i.castSucc]
theorem main : Facts → Claim (0.0) ∧ ¬Claim (32.8657001) := by
  intro _
  --> a✝ : Facts
  obtain ⟨g,h,-⟩:=ex one_pos
  --> g : (Fin 12 → Space) → ℝ;  h : M.IsState g
  obtain ⟨f,k,-⟩:=ext3 h one_pos
  --> f : (Fin 13 → Space) → ℝ;  k : particles.IsState f
  have L:∀e∈particles.energy '' {f|particles.IsState f},M.groundEnergy-32.8657≤e:=by rintro _ ⟨f,h,rfl⟩;/-> k : particles.IsState f✝;  h : f ∈ {f | particles.IsState f}  ⊢ M.groundEnergy - 32.8657 ≤ particles.energy f -/ exact up h
  have A:_≤particles.groundEnergy:=le_csInf ⟨_,f,k,rfl⟩ L
  --> A : M.groundEnergy - 32.8657 ≤ particles.groundEnergy
  have B:particles.groundEnergy≤M.groundEnergy:=by
    refine le_csInf ⟨_,g,h,rfl⟩ ?_
    --> ⊢ ∀ b ∈ M.energy '' {ψ | M.IsState ψ}, particles.groundEnergy ≤ b
    rintro _ ⟨g,h,rfl⟩
    --> h✝ : M.IsState g✝;  h : g ∈ {ψ | M.IsState ψ}  ⊢ particles.groundEnergy ≤ M.energy g
    refine le_of_forall_pos_le_add fun e he=>?_
    --> e : ℝ;  he : 0 < e  ⊢ particles.groundEnergy ≤ M.energy g + e
    obtain ⟨a,a0,l⟩:=exists_between (lt_min one_pos (by positivity:0<e/200))
    --> a : ℝ;  a0 : 0 < a;  l : a < min 1 (e / 200)
    rw [lt_min_iff] at l
    --> l : a < 1 ∧ a < e / 200
    obtain ⟨f,k,u⟩:=ext3 h a0
    --> k✝ : particles.IsState f✝;  u : particles.energy f ≤ M.energy g + a ^ 2 + 18 * a
    have:particles.groundEnergy≤_:=csInf_le ⟨_,L⟩ ⟨f,k,rfl⟩
    --> this : particles.groundEnergy ≤ particles.energy f
    nlinarith [l.1,l.2]
  unfold Claim quantity
  --> ⊢ 0.0 ≤ (molecule 12 6 nuclei).groundEnergy - particles.groundEnergy ∧ ¬32.8657001 ≤ (molecule 12 6 nuclei).groundEnergy - particles.groundEnergy
  unfold M at A B
  --> A : (molecule 12 6 nuclei).groundEnergy - 32.8657 ≤ particles.groundEnergy
  --> B : particles.groundEnergy ≤ (molecule 12 6 nuclei).groundEnergy
  exact ⟨by linarith,by intro h;/-> h : 32.8657001 ≤ (molecule 12 6 nuclei).groundEnergy - particles.groundEnergy  ⊢ False -/ linarith⟩
```
